# Confined CHHe₂⁵⁺: bounds proved in Lean

## Problem

I want rigorous lower and upper bounds on the ground-state energy of CHHe₂⁵⁺ in a planar arrangement under confinement, in hartree. A hard wall, on which the wave function vanishes, keeps the electrons inside an ellipsoid about the origin, with semi-axes of 1.3, 5.3 and 0.8 bohr along x, y and z. Otherwise the Hamiltonian is the nonrelativistic Coulomb one, with fixed point nuclei, and the energy includes their repulsion. The Lean file below gives their positions in bohr.

## Result

The exact value is between -39.2923 and -26.191. The bounds differ by 33% of the size of the lower one.

## The claim in Lean 4

```lean
import Mathlib

open MeasureTheory

abbrev Space := EuclideanSpace ℝ (Fin 3)

/-- `N` quantum particles: their masses, their potential energy, and a condition on their wave function. -/
structure Particles (N : ℕ) where
  mass : Fin N → ℝ
  potential : (Fin N → Space) → ℝ
  Allowed : ((Fin N → Space) → ℝ) → Prop

def Particles.IsState {N : ℕ} (S : Particles N) (ψ : (Fin N → Space) → ℝ) : Prop :=
  ContDiff ℝ (⊤ : ℕ∞) ψ ∧ HasCompactSupport ψ ∧ S.Allowed ψ ∧ ∫ x, ψ x ^ 2 = 1

noncomputable def kinetic {N : ℕ} (mass : Fin N → ℝ) (ψ : (Fin N → Space) → ℝ)
    (x : Fin N → Space) : ℝ :=
  ∑ i, ∑ k, fderiv ℝ ψ x (Pi.single i (EuclideanSpace.single k 1)) ^ 2 / (2 * mass i)

noncomputable def Particles.energy {N : ℕ} (S : Particles N) (ψ : (Fin N → Space) → ℝ) : ℝ :=
  ∫ x, (kinetic S.mass ψ x + S.potential x * ψ x ^ 2)

noncomputable def Particles.groundEnergy {N : ℕ} (S : Particles N) : ℝ :=
  sInf (S.energy '' {ψ | S.IsState ψ})

/-- The Pauli principle for electrons, of which the first `up` have spin up and the rest spin down. -/
def Pauli {N : ℕ} (up : ℕ) (ψ : (Fin N → Space) → ℝ) : Prop :=
  ∀ i j : Fin N, i ≠ j → (i.val < up ↔ j.val < up) → ∀ x, ψ (x ∘ Equiv.swap i j) = -ψ x

/-- The Coulomb energy of electrons at `x`, among nuclei given as (charge, position). -/
noncomputable def coulomb {N : ℕ} (nuclei : List (ℝ × Space)) (x : Fin N → Space) : ℝ :=
  ∑ i, ((∑ j ∈ Finset.Iio i, 1 / ‖x i - x j‖) - (nuclei.map fun n => n.1 / ‖x i - n.2‖).sum)

/-- The Coulomb repulsion of the nuclei, with each pair counted once. -/
noncomputable def nuclearRepulsion : List (ℝ × Space) → ℝ
  | [] => 0
  | n :: rest => (rest.map fun m => n.1 * m.1 / ‖n.2 - m.2‖).sum + nuclearRepulsion rest

/-- `N` electrons, `up` of them with spin up, among fixed nuclei. -/
noncomputable def molecule (N up : ℕ) (nuclei : List (ℝ × Space)) : Particles N where
  mass _ := 1
  potential x := coulomb nuclei x + nuclearRepulsion nuclei
  Allowed := Pauli up

/-- The same particles, with a further condition on their wave function. -/
def Particles.restrict {N : ℕ} (S : Particles N) (P : ((Fin N → Space) → ℝ) → Prop) : Particles N :=
  { S with Allowed := fun ψ => S.Allowed ψ ∧ P ψ }

/-- The same particles, with `V` added to their potential energy. -/
def Particles.perturb {N : ℕ} (S : Particles N) (V : (Fin N → Space) → ℝ) : Particles N :=
  { S with potential := fun x => S.potential x + V x }

/-- The energy levels, by the min-max principle. They are counted from 0, with multiplicity. -/
noncomputable def Particles.level {N : ℕ} (S : Particles N) (k : ℕ) : ℝ :=
  sInf {E | ∃ ψ : Fin (k + 1) → (Fin N → Space) → ℝ, ∀ c : Fin (k + 1) → ℝ, ∑ a, c a ^ 2 = 1 →
    S.IsState (∑ a, c a • ψ a) ∧ S.energy (∑ a, c a • ψ a) ≤ E}

noncomputable def mean {N : ℕ} (f ψ : (Fin N → Space) → ℝ) : ℝ :=
  ∫ x, f x * ψ x ^ 2

/-- The value of `A` in the ground state, or its least value if there are several: the lower limit of
`A ψ` as the energy of `ψ` tends to the lowest. -/
noncomputable def Particles.groundValue {N : ℕ} (S : Particles N) (A : ((Fin N → Space) → ℝ) → ℝ) : ℝ :=
  sSup {a | ∃ ε > 0, ∀ ψ, S.IsState ψ → S.energy ψ ≤ S.groundEnergy + ε → a ≤ A ψ}

/-- The same particles, kept inside `region` by a hard wall. -/
def Particles.confine {N : ℕ} (S : Particles N) (region : Set Space) : Particles N :=
  S.restrict fun ψ => ∀ x, ψ x ≠ 0 → ∀ i, x i ∈ region

noncomputable def nuclei : List (ℝ × Space) :=
  [(6, !₂[-0.046, -0.4, 0]), (2, !₂[0.273, 1.465, 0]), (2, !₂[-0.012, -2.218, 0]),
   (1, !₂[-0.247, 3.906, 0])]

def region : Set Space :=
  {r | (r 0 / 1.3) ^ 2 + (r 1 / 5.3) ^ 2 + (r 2 / 0.8) ^ 2 < 1}

noncomputable def quantity : ℝ :=
  ((molecule 6 3 nuclei).confine region).groundEnergy

def Claim (bound : ℝ) : Prop :=
  bound ≤ quantity
```

## Numerical facts

These assertions were checked in ball arithmetic. The proof assumes them, as the proposition `Facts` about exact real numbers, with their definitions in the namespace `Numerics`. A body of `...` stands for an array in the certificate.

```python
bits = 64
def sel(k:Nat,i:Nat,j:Nat,l:Nat)->Nat:
    return i if k==0 else (j if k==1 else l)
def nZ(a:Nat)->Real:
    return real(6) if a==0 else (real(2) if a==1 else (real(2) if a==2 else real(1)))
@table(4,3)
def nR(a:Nat,k:Nat)->Real:
    return (-0.046 if a==0 else (0.273 if a==1 else (-0.012 if a==2 else -0.247))) if k==0 else ((-0.4 if a==0 else (1.465 if a==1 else (-2.218 if a==2 else 3.906))) if k==1 else real(0))
def axs(k:Nat)->Real:
    return 1.3 if k==0 else (5.3 if k==1 else 0.8)
def near(a:Real,b:Real)->Real:
    return max(0,max(a,-b))**2
def far(a:Real,b:Real)->Real:
    return max(-a,b)**2
def enn()->Real:
    return sum(nZ(a)*nZ(b)/sqrt(sum((nR(a,k)-nR(b,k))**2 for k in range(3))) for a in range(4) for b in range(a))

def uT(k:Nat,i:Nat)->Real: ...
def uD(o:Nat,i:Nat,j:Nat,l:Nat)->Real: ...
def ual(t:Nat)->Real: ...
def uw(t:Nat)->Real: ...
def uB(o:Nat,i:Nat,j:Nat,l:Nat)->Real:
    return uD(o,i,j,l if l<30 else 58-l)
def uh(k:Nat,i:Nat)->Real:
    return uT(k,i+1)-uT(k,i)
def ur(i:Nat)->Real:
    return 0.0005*1.001**i
assert all(uT(k,i)<uT(k,i+1) for k in range(3) for i in range(sel(k,64,116,58)))
assert all((0<i and i<63 and 0<j and j<115 and 0<l and l<57 and sum(far(uT(k,sel(k,i,j,l)),uT(k,sel(k,i,j,l)+1))/axs(k)**2 for k in range(3))<1) or all(uB(o,i+a,j+b,l+c)==0 for o in range(3) for a in range(2) for b in range(2) for c in range(2)) for i in range(64) for j in range(116) for l in range(58))
assert all(0<=ual(t) and 0<=uw(t) for t in range(14))
def uN()->Nat:
    return 10050
assert 11<ur(uN())
assert all(1/ur(i)<=sum(uw(t)*exp(-ual(t)*ur(i+1)**2) for t in range(14))+0.00075/ur(i+1)**2 for i in range(uN()))
@table(3,64,116,58,8)
def uA(o:Nat,i:Nat,j:Nat,l:Nat,m:Nat)->Real:
    def z(a:Nat,b:Nat)->Real:
        return uB(o,a,b,l) if m%2==0 else uB(o,a,b,l+1)-uB(o,a,b,l)
    def y(a:Nat)->Real:
        return z(a,j) if m//2%2==0 else z(a,j+1)-z(a,j)
    return y(i) if m//4==0 else y(i+1)-y(i)
def ubit(k:Nat,m:Nat)->Nat:
    return sel(k,m//4,m//2%2,m%2)
@table(4,8,8)
def uM(d:Nat,m:Nat,n:Nat)->Real:
    return prod(1/(real(ubit(k,m)+ubit(k,n)+(1 if k==d else 0))+1) for k in range(3))
def uV(i:Nat,j:Nat,l:Nat)->Real:
    return prod(uh(k,sel(k,i,j,l)) for k in range(3))
def uS0(p:Nat,q:Nat)->Real:
    return sum(uV(i,j,l)*sum(uA(p,i,j,l,m)*uM(3,m,n)*uA(q,i,j,l,n) for m in range(8) for n in range(8)) for i in range(64) for j in range(116) for l in range(58))
@table(3,3)
def uS(p:Nat,q:Nat)->Real:
    return uS0(p,q)
def uI(p:Nat,q:Nat)->Real:
    return 1 if p==q else 0
@table(3,3)
def uW(i:Nat,j:Nat)->Real:
    return sum(uI(j,p)*sum(uS(p,q)*uI(i,q) for q in range(3)) for p in range(3))-sum(uW(k,j)*uW(k,i)/uW(k,k) for k in range(i))
@table(3,3)
def uU(i:Nat,p:Nat)->Real:
    return (uI(i,p)-sum(uW(k,i)/sqrt(uW(k,k))*uU(k,p) for k in range(i)))/sqrt(uW(i,i))
assert all(0<uW(i,i) for i in range(3))
@table(3,64,116,58,8)
def uC(o:Nat,i:Nat,j:Nat,l:Nat,m:Nat)->Real:
    return sum(uU(o,p)*uA(p,i,j,l,m) for p in range(3))
@table(3,4,64,116,58)
def um(o:Nat,d:Nat,i:Nat,j:Nat,l:Nat)->Real:
    return uV(i,j,l)*sum(uC(o,i,j,l,m)*uM(d,m,n)*uC(o,i,j,l,n) for m in range(8) for n in range(8))
def ukc(o:Nat,k:Nat,i:Nat,j:Nat,l:Nat)->Real:
    @table(8)
    def d(m:Nat)->Real:
        return uC(o,i,j,l,m+sel(k,4,2,1))/uh(k,sel(k,i,j,l)) if ubit(k,m)==0 else 0
    return uV(i,j,l)*sum(d(m)*uM(3,m,n)*d(n) for m in range(8) for n in range(8))
@table(3)
def uK(o:Nat)->Real:
    return sum(sum(ukc(o,k,i,j,l) for i in range(64) for j in range(116) for l in range(58)) for k in range(3))
def us(a:Nat,i:Nat,j:Nat,l:Nat)->Real:
    return sqrt(2/sum((uT(k,sel(k,i,j,l)+d)-nR(a,k))**2 for k in range(3) for d in range(2)))
def uac(o:Nat,a:Nat,i:Nat,j:Nat,l:Nat,s:Real)->Real:
    return (3*s/2-s**3/2*sum((uT(k,sel(k,i,j,l))-nR(a,k))**2 for k in range(3)))*um(o,3,i,j,l)-sum(s**3/2*((uT(k,sel(k,i,j,l)+1)-nR(a,k))**2-(uT(k,sel(k,i,j,l))-nR(a,k))**2)*um(o,k,i,j,l) for k in range(3))
def uat(o:Nat,a:Nat)->Real:
    return sum(uac(o,a,i,j,l,us(a,i,j,l)) for i in range(64) for j in range(116) for l in range(58))
@table(14,3,116,116)
def uE(t:Nat,k:Nat,i:Nat,j:Nat)->Real:
    return exp(-ual(t)*near(uT(k,i)-uT(k,j+1),uT(k,i+1)-uT(k,j)))
def uJ(o:Nat,t:Nat)->Real:
    @table(64,116,58)
    def A(i:Nat,j:Nat,l:Nat)->Real:
        return sum(uE(t,2,l,c)*um(o,3,i,j,c) for c in range(58))
    @table(64,116,58)
    def B(i:Nat,j:Nat,l:Nat)->Real:
        return sum(uE(t,1,j,c)*A(i,c,l) for c in range(116))
    @table(64,116,58)
    def C(i:Nat,j:Nat,l:Nat)->Real:
        return sum(uE(t,0,i,c)*B(c,j,l) for c in range(64))
    return sum((2-uI(p,o))*sum(C(i,j,l)*um(p,3,i,j,l) for i in range(64) for j in range(116) for l in range(58)) for p in range(3))
assert show(enn()+2*sum(uK(o)/2-sum(nZ(a)*uat(o,a) for a in range(4)) for o in range(3))+show(sum(sum(uw(t)*uJ(o,t) for t in range(14))+0.015*uK(o) for o in range(3))))< -26.191

def lT(k:Nat,i:Nat)->Real: ...
def lDL(a:Nat)->Real: ...
def lq(a:Nat)->Real: ...
def lv(a:Nat)->Real: ...
def lE()->Real: ...
def lwi(j:Nat,p:Nat)->Nat: ...
def lS(j:Nat,p:Nat)->Nat: ...
def lb(j:Nat,p:Nat)->Real: ...
def lt(j:Nat,p:Nat)->Real: ...
def cl(j:Nat,p:Nat,k:Nat)->Real:
    return lT(k,sel(k,p//32,j,p%32))
def cu(j:Nat,p:Nat,k:Nat)->Real:
    return lT(k,sel(k,p//32,j,p%32)+1)
def ch(j:Nat,p:Nat,k:Nat)->Real:
    return cu(j,p,k)-cl(j,p,k)
def cv(j:Nat,p:Nat)->Real:
    return prod(ch(j,p,k) for k in range(3))
def cs(j:Nat,p:Nat,k:Nat,s:Nat)->Real:
    return cl(j,p,k)+ch(j,p,k)/(real(lS(j,p))+1)*s
def wid(n:Nat)->Real:
    return 0.001*1.15**n
def cmu(n:Nat,a:Nat)->Real:
    return 1/sqrt(wid(n)+lv(a))
def cr(j:Nat,p:Nat,a:Nat)->Real:
    return sum((cl(j,p,k)+ch(j,p,k)/2-nR(a%3,k))**2 for k in range(3))
def tB(m:Real,s:Real)->Real:
    return 2*m/sqrt(pi)*m**2*boys(1,m**2*s)
def tA(m:Real,s:Real)->Real:
    return 2*m/sqrt(pi)*boys(0,m**2*s)
def cB(j:Nat,p:Nat,a:Nat)->Real:
    return lq(a)*tB(cmu(lwi(j,p),a),cr(j,p,a))
def cA(j:Nat,p:Nat)->Real:
    return lE()+1/sqrt(2*pi*wid(lwi(j,p)))-sum(lq(a)*tA(cmu(lwi(j,p),a),cr(j,p,a))+cB(j,p,a)*cr(j,p,a) for a in range(6))
def qq(b:Real,t:Real,w:Real)->Real:
    return w+(w-t)**2/(b-w)
def cq(j:Nat,p:Nat)->Real:
    S=lS(j,p)+1
    A=cA(j,p)
    @table(6)
    def B(a:Nat)->Real:
        return cB(j,p,a)
    @table(3,S)
    def F(k:Nat,s:Nat)->Real:
        return sum(B(a)*far(cs(j,p,k,s)-nR(a%3,k),cs(j,p,k,s+1)-nR(a%3,k)) for a in range(6))
    @table(4,3,S)
    def N(a:Nat,k:Nat,s:Nat)->Real:
        return near(cs(j,p,k,s)-nR(a,k),cs(j,p,k,s+1)-nR(a,k))
    @table(3,S)
    def O(k:Nat,s:Nat)->Real:
        return near(cs(j,p,k,s),cs(j,p,k,s+1))/axs(k)**2
    return sum((qq(lb(j,p),lt(j,p),A+sum(F(k,sel(k,x,y,z)) for k in range(3))+sum(nZ(a)/max(sqrt(sum(N(a,k,sel(k,x,y,z)) for k in range(3))),4*lDL(a)) for a in range(4))) if sum(O(k,sel(k,x,y,z)) for k in range(3))<1 else 2*lt(j,p)-lb(j,p)) for x in range(S) for y in range(S) for z in range(S))
def cbad(j:Nat,p:Nat)->Nat:
    S=lS(j,p)+1
    A=cA(j,p)
    @table(6)
    def B(a:Nat)->Real:
        return cB(j,p,a)
    @table(3,S)
    def F(k:Nat,s:Nat)->Real:
        return sum(B(a)*far(cs(j,p,k,s)-nR(a%3,k),cs(j,p,k,s+1)-nR(a%3,k)) for a in range(6))
    @table(4,3,S)
    def N(a:Nat,k:Nat,s:Nat)->Real:
        return near(cs(j,p,k,s)-nR(a,k),cs(j,p,k,s+1)-nR(a,k))
    @table(3,S)
    def O(k:Nat,s:Nat)->Real:
        return near(cs(j,p,k,s),cs(j,p,k,s+1))/axs(k)**2
    return sum(((0 if A+sum(F(k,sel(k,x,y,z)) for k in range(3))+sum(nZ(a)/max(sqrt(sum(N(a,k,sel(k,x,y,z)) for k in range(3))),4*lDL(a)) for a in range(4))<lb(j,p) else 1) if sum(O(k,sel(k,x,y,z)) for k in range(3))<1 else 0) for x in range(S) for y in range(S) for z in range(S))
def cout(j:Nat,p:Nat)->Real:
    return sum(near(cl(j,p,k),cu(j,p,k))/axs(k)**2 for k in range(3))
def kin0()->Real:
    return 1/2-sum(4*nZ(a)*lDL(a) for a in range(4))
def cp(j:Nat,p:Nat)->Real:
    return 1.00000001*(max(ch(j,p,0),max(ch(j,p,1),ch(j,p,2)))/pi)**2
def ck(j:Nat,p:Nat)->Real:
    return kin0()-lb(j,p)*cp(j,p)
@table(112,1216)
def cD(j:Nat,p:Nat)->Real:
    return -(cq(j,p)*(cv(j,p)/(real(lS(j,p))+1)**3)) if cout(j,p)<1 else 10000
@table(112,1216,3)
def cg(j:Nat,p:Nat,k:Nat)->Real:
    return ck(j,p)*(2*cv(j,p)/ch(j,p,k)**2) if cout(j,p)<1 else 100
assert all(lT(k,i)<lT(k,i+1) for k in range(3) for i in range(sel(k,38,112,32)))
assert all(lT(k,0)< -axs(k) and axs(k)<lT(k,sel(k,38,112,32)) for k in range(3))
assert all(0<lDL(a) for a in range(4))
assert all(0<lq(a) and 0<lv(a) for a in range(6))
assert all(0<=lb(j,p) and 0<ck(j,p) and (1<=cout(j,p) or cbad(j,p)==0) and all(0<cg(j,p,k) and 1<=cp(j,p)*(pi/ch(j,p,k))**2 for k in range(3)) for j in range(112) for p in range(1216))

def lf(j:Nat,p:Nat,a:Nat)->Real: ...
def lP(j:Nat,a:Nat,p:Nat)->Real: ...
def lSi(j:Nat,a:Nat,b:Nat)->Real: ...
def lSo(j:Nat,a:Nat,b:Nat)->Real: ...
def har(a:Real,b:Real)->Real:
    return a*b/(a+b)
def eG(j:Nat,k:Nat,s:Nat,p:Nat)->Real:
    return 0 if k==2 and p%32==31 else har(cg(j,p,k),cg(j,p+s,k))
def eY(j:Nat,p:Nat)->Real:
    return har(cg(j,p,1),cg(j+1,p,1))
def eL(j:Nat,k:Nat,s:Nat,p:Nat,q:Nat)->Real:
    return sum((eG(j,k,s,e)*((real(1) if p==e+s else 0)-(real(1) if p==e else 0))*((real(1) if q==e+s else 0)-(real(1) if q==e else 0)) if p==e or p==e+s else 0) for e in range(1216-s)) if p==q or p==q+s or q==p+s else 0
def mI(j:Nat,a:Nat,p:Nat)->Real:
    return (lP(j-1,a,p) if a<18 else 0) if p<1216 else (real(1000) if p==1198+a else 0)
def mO(j:Nat,a:Nat,p:Nat)->Real:
    return (lP(j,a,p) if a<18 else 1000*lf(j,p,a-18)) if p<1216 else (real(1000) if p==1198+a else 0)
@table(112,1222,24)
def sI(j:Nat,q:Nat,a:Nat)->Real:
    return sum(lSi(j,a,b)*mI(j,b,q) for b in range(24))
@table(112,1222,24)
def sO(j:Nat,q:Nat,a:Nat)->Real:
    return sum(lSo(j,a,b)*mO(j,b,q) for b in range(24))
def eD(j:Nat,p:Nat)->Real:
    return cD(j,p) if p<1216 else (real(1000000) if j==0 else 0)
def selfE()->Real:
    return sum(lq(a)*tA(1/sqrt(lv(a)+lv(b)),sum((nR(a%3,k)-nR(b%3,k))**2 for k in range(3)))*lq(b) for a in range(6) for b in range(6))/2
assert all(psd(18,lambda a,b:(real(1) if a==b else 0)-sum(lP(j,a,p)*lP(j,b,p)/eY(j,p) for p in range(1216))) for j in range(111))
def eC(j:Nat,a:Nat,b:Nat)->Real:
    return ((real(1) if a==b else 0)-lSo(j,a,b) if b<24 else -(real(1) if a==b-24 else 0)) if a<24 else (-(real(1) if a-24==b else 0) if b<24 else (real(1) if a==b else 0)-lSi(j+1,a-24,b-24))
assert all(psd(48,lambda a,b:eC(j,a,b)) for j in range(111))
assert all(lSi(0,a,b)==0 and ((a==b and 18<=a and lSo(111,a,b)<=0.000001) or lSo(111,a,b)==0) for a in range(24) for b in range(24))
assert -39.2923<=show(enn()-selfE()+2*(3*lE()-sum(lf(j,p,a)**2/cv(j,p) for a in range(6) for j in range(112) for p in range(1216))))
assert all(psd(1222,lambda p,q:(eD(j,p) if p==q else 0)+eL(j,0,32,p,q)+eL(j,2,1,p,q)+sum(mI(j,a,p)*sI(j,q,a) for a in range(24))+sum(mO(j,a,p)*sO(j,q,a) for a in range(24))) for j in range(112))
```

The certificate's arrays, by value or by size: uT: 3 × 117; uD: 3 × 65 × 117 × 30; ual: 14; uw: 14; lT: 3 × 113; lDL = [6.073653265418498e-05, 0.00014836011227566047, 7.839132748636415e-05, 0.00020961848123581754]; lq = [1.6068899587937322, 0.002543073288506889, 0.001, 1.6555304372035378, 1.4580815446337025, 1.3111735636120194]; lv: 6; lE = -2.2634685202576037; lwi: 112 × 1216; lS: 112 × 1216; lb: 112 × 1216; lt: 112 × 1216; lf: 112 × 1216 × 6; lP: 112 × 18 × 1216; lSi: 112 × 24 × 24; lSo: 112 × 24 × 24.

The calls to `show` printed:

```text
[16.95919511615095713781554 +/- 8.08e-16]
[-26.19142514664520473600950 +/- 4.93e-15]
[-39.29229019876468479224862 +/- 1.33e-15]
```

## Proof

Comments that start with `-->` or `/->` are Lean's own output: what is new in the first goal and its hypotheses before the next tactic, apart from very long entries. In them, … is a subterm that hasn't changed since that goal or hypothesis was last shown.

```lean
-- Left out here: 1119 repetitive declarations (Config, unit, unitOf, …, add_spins).
section
open QM Numerics Finset
noncomputable section
def bx (t : ℕ → ℕ → ℝ) (i j l : ℕ) : Set Space := cuboid (fun k => t k (sel k i j l)) (fun k => t k (sel k i j l+1))
def whole (t : ℕ → ℕ → ℝ) (a b c : ℕ) : Set Space := cuboid (fun k => t k 0) (fun k => t k (sel k a b c))
lemma sel_lt {i j l a b c : ℕ} (hi : i<a) (hj : j<b) (hl : l<c) (k) : sel k i j l < sel k a b c := by
  unfold sel; /-> ⊢ (if k = 0 then i else if k = 1 then j else l) < if k = 0 then a else if k = 1 then b else c -/ split_ifs <;> assumption
lemma grid3 {t : ℕ → ℕ → ℝ} {a b c : ℕ} (ht : ∀ k<3, ∀ i<sel k a b c, t k i<t k (i+1)) {f : Space → ℝ} (hf : Integrable f) :
    ∫ x in whole t a b c, f x = ∑ i ∈ range a, ∑ j ∈ range b, ∑ l ∈ range c, ∫ x in bx t i j l, f x := by
  refine (integral_cuboid_grid (fun k => t k) (fun k => sel k a b c) (fun k i h => (ht k k.2 i h).le) hf).trans ?_
  --> ⊢ ∑ m ∈ Fintype.piFinset fun k => range (sel (↑k) a b c), ∫ (x : Space) in cuboid (fun k => t (↑k) (m k)) fun k => t (↑k) (m k + 1), f x = …
  simp only [← sum_product']
  --> ⊢ … = ∑ x ∈ range a ×ˢ range b ×ˢ range c, ∫ (x : Space) in bx t x.1 x.2.1 x.2.2, f x
  have e (m : Fin 3 → ℕ) (k : Fin 3) : sel k (m 0) (m 1) (m 2) = m k := by fin_cases k <;> rfl
  refine sum_nbij' (fun m => (m 0,m 1,m 2)) (fun p k => sel k p.1 p.2.1 p.2.2) ?_ ?_ ?_ ?_ ?_
  --> ⊢ ∀ a_1 ∈ …, (a_1 0, a_1 1, a_1 2) ∈ range a ×ˢ range b ×ˢ range c
  · simp [Fin.forall_fin_succ,sel]
  --> ⊢ ∀ a_1 ∈ range a ×ˢ range b ×ˢ range c, (fun k => sel (↑k) a_1.1 a_1.2.1 a_1.2.2) ∈ …
  · simp [Fin.forall_fin_succ,sel]
  --> ⊢ ∀ a_1 ∈ …, (fun k => sel ↑k (a_1 0, a_1 1, a_1 2).1 (a_1 0, a_1 1, a_1 2).2.1 (a_1 0, a_1 1, a_1 2).2.2) = a_1
  · intro m _; /-> m : Fin 3 → ℕ;  a✝ : m ∈ Fintype.piFinset fun k => range (sel (↑k) a b c)  ⊢ (fun k => sel ↑k (m 0, m 1, m 2).1 (m 0, m 1, m 2).2.1 (m 0, m 1, m 2).2.2) = m -/ exact funext (e m)
  --> ⊢ ∀ a_1 ∈ range a ×ˢ range b ×ˢ range c, ((fun k => sel (↑k) a_1.1 a_1.2.1 a_1.2.2) 0, (fun k => sel (↑k) a_1.1 a_1.2.1 a_1.2.2) 1, (fun k => sel (↑k) a_1.1 a_1.2.1 a_1.2.2) 2) = a_1
  · intro m _; /-> m : ℕ × ℕ × ℕ;  a✝ : m ∈ range a ×ˢ range b ×ˢ range c  ⊢ ((fun k => sel (↑k) m.1 m.2.1 m.2.2) 0, (fun k => sel (↑k) m.1 m.2.1 m.2.2) 1, (fun k => sel (↑k) m.1 m.2.1 m.2.2) 2) = m -/ rfl
  --> ⊢ ∀ a_1 ∈ …, ∫ (x : Space) in cuboid (fun k => t (↑k) (a_1 k)) fun k => t (↑k) (a_1 k + 1), f x = ∫ (x : Space) in bx t (a_1 0, a_1 1, a_1 2).1 (a_1 0, a_1 1, a_1 2).2.1 (a_1 0, a_1 1, a_1 2).2.2, f x
  · intro m _; /-> m : Fin 3 → ℕ;  a✝ : m ∈ Fintype.piFinset fun k => range (sel (↑k) a b c)  ⊢ ∫ (x : Space) in cuboid (fun k => t (↑k) (m k)) fun k => t (↑k) (m k + 1), f x = ∫ (x : Space) in bx t (m 0, m 1, m 2).1 (m 0, m 1, m 2).2.1 (m 0, m 1, m 2).2.2, f x -/ simp only [bx,e]
lemma gridAll {t : ℕ → ℕ → ℝ} {a b c : ℕ} (ht : ∀ k<3, ∀ i<sel k a b c, t k i<t k (i+1)) {f : Space → ℝ} (hf : Integrable f)
    (h : ∀ x ∉ whole t a b c, f x=0) : ∫ x, f x = ∑ i ∈ range a, ∑ j ∈ range b, ∑ l ∈ range c, ∫ x in bx t i j l, f x := by
  rw [← grid3 ht hf, setIntegral_eq_integral_of_forall_compl_eq_zero h]
lemma sle {n : ℕ} {f g : ℕ → ℝ} (h : ∀ i<n, f i ≤ g i) : ∑ i ∈ range n, f i ≤ ∑ i ∈ range n, g i := sum_le_sum fun i hi => h i (mem_range.1 hi)
lemma seqq {n : ℕ} {f g : ℕ → ℝ} (h : ∀ i<n, f i = g i) : ∑ i ∈ range n, f i = ∑ i ∈ range n, g i := sum_congr rfl fun i hi => h i (mem_range.1 hi)
lemma s3 (f : ℕ → ℝ) : ∑ i ∈ range 3, f i = f 0+f 1+f 2 := by simp [sum_range_succ]
def nuc (a : ℕ) : Space := !₂[nR a 0,nR a 1,nR a 2]
lemma nuc_ap (a) (k : Fin 3) : nuc a k = nR a k := by fin_cases k <;> rfl
lemma nsq (x y : Space) : ‖x-y‖^2 = ∑ k, (x k-y k)^2 := by simp [EuclideanSpace.norm_sq_eq]
lemma near_le {a b x : ℝ} (h : a ≤ x) (g : x ≤ b) : near a b ≤ x^2 := by
  rw [← sq_abs x]; exact pow_le_pow_left₀ (le_max_left _ _) (max_le (by simp) (max_le (h.trans (le_abs_self _)) (by linarith [neg_le_abs x]))) 2
lemma le_far {a b x : ℝ} (h : a ≤ x) (g : x ≤ b) : x^2 ≤ Numerics.far a b :=
  sq_le_sq' (by linarith [le_max_left (-a) b]) (g.trans (le_max_right _ _))
lemma reg_iff (x : Space) : x ∈ region ↔ ∑ k : Fin 3, x k^2/axs k^2<1 := by simp [region,Fin.sum_univ_three,axs,div_pow]
lemma nuclei_eq : nuclei = nucleiOf 4 nZ nR := by simp [nuclei,nucleiOf,List.range_succ,nZ,nR]
lemma enn_eq : nuclearRepulsion nuclei = enn := by rw [nuclei_eq,nuclearRepulsion_nucleiOf]; rfl
lemma att_eq (y : Space) : (nuclei.map fun n => n.1/‖y-n.2‖).sum = ∑ a ∈ range 4, nZ a*(1/‖y-nuc a‖) := by
  rw [nuclei_eq,sum_nucleiOf]; /-> ⊢ ∑ a ∈ range 4, (nZ a, !₂[nR a 0, nR a 1, nR a 2]).1 / ‖y - (nZ a, !₂[nR a 0, nR a 1, nR a 2]).2‖ = … -/ simp only [nuc,mul_one_div]
lemma nZ_pos (a) : 0 ≤ nZ a := by unfold nZ; split_ifs <;> norm_num
macro "igr" : tactic => `(tactic| first | (apply Integrable.integrableOn; fun_prop) | fun_prop)
end
end

-- Module Up
def Up.Facts : Prop :=
  (∀ «k» : ℕ, «k» < (3 : ℕ) → (∀ «i» : ℕ, «i» < (Numerics.«sel» «k» (64 : ℕ) (116 : ℕ) (58 : ℕ)) → ((Numerics.«uT» «k» «i») < (Numerics.«uT» «k» («i» + (1 : ℕ)))))) ∧
  (∀ «i» : ℕ, «i» < (64 : ℕ) → (∀ «j» : ℕ, «j» < (116 : ℕ) → (∀ «l» : ℕ, «l» < (58 : ℕ) → ((((0 : ℕ) < «i») ∧ … (the rest restates the numerics in Lean)
section
open QM Numerics Finset
noncomputable section
def UM : Prop := ∀ k<3, ∀ i<sel k 64 116 58, uT k i<uT k (i+1)
def xi (k i : ℕ) (x : ℝ) := (x-uT k i)/uh k i
def ip (k : ℕ) (f : ℕ → ℝ) (x : ℝ) := f 0+∑ i ∈ range (sel k 64 116 58), (f (i+1)-f i)*max 0 (min 1 (xi k i x))
lemma UM.mono (h : UM) {k i j} (hk : k<3) (ij : i ≤ j) (hj : j ≤ sel k 64 116 58) : uT k i ≤ uT k j := by
  induction j, ij using Nat.le_induction with
  --> hj : i ≤ sel k 64 116 58  ⊢ uT k i ≤ uT k i
  | base => rfl
  --> ih : j ≤ sel k 64 116 58 → uT k i ≤ uT k j;  hj : j + 1 ≤ sel k 64 116 58  ⊢ uT k i ≤ uT k (j + 1)
  | succ j _ ih => exact (ih (by omega)).trans (h k hk j hj).le
lemma ip_gen (h : UM) {k i x} (hk : k<3) (hi : i<sel k 64 116 58) (a : (0 < i) → uT k i ≤ x) (b : i+1<sel k 64 116 58 → x<uT k (i+1)) (f) :
    ip k f x = f i+(f (i+1)-f i)*max 0 (min 1 (xi k i x)) := by
  rw [ip,← sum_subset (range_mono (show i+1 ≤ _ from hi)),sum_range_succ,seqq (g := fun j => f (j+1)-f j),sum_range_sub]
  --> ⊢ f 0 + (f i - f 0 + …) = f i + (f (i + 1) - f i) * max 0 (min 1 (xi k i x))
  · ring
  --> ⊢ ∀ i_1 < i, (f (i_1 + 1) - f i_1) * max 0 (min 1 (xi k i_1 x)) = f (i_1 + 1) - f i_1
  · intro j hj
    --> j : ℕ;  hj : j < i  ⊢ (f (j + 1) - f j) * max 0 (min 1 (xi k j x)) = f (j + 1) - f j
    have : 1 ≤ xi k j x := (one_le_div (sub_pos.2 (h k hk j (by omega)))).2 (by linarith [a (by omega),h.mono hk (show j+1 ≤ i from hj) hi.le])
    simp [this]
  --> ⊢ ∀ x_1 ∈ range (sel k 64 116 58), x_1 ∉ range (i + 1) → (f (x_1 + 1) - f x_1) * max 0 (min 1 (xi k x_1 x)) = 0
  · intro j hj hn
    --> j : ℕ;  hj : j ∈ range (sel k 64 116 58);  hn : j ∉ range (i + 1)
    --> ⊢ (f (j + 1) - f j) * max 0 (min 1 (xi k j x)) = 0
    rw [mem_range] at hj hn
    --> hj : j < sel k 64 116 58;  hn : ¬j < i + 1
    have : xi k j x ≤ 0 := div_nonpos_of_nonpos_of_nonneg (by linarith [b (by omega),h.mono hk (show i+1 ≤ j by omega) hj.le]) (sub_pos.2 (h k hk j hj)).le
    simp [this]
lemma xi_mem {k i x} (a : x ∈ Set.Ico (uT k i) (uT k (i+1))) : 0 ≤ xi k i x ∧ xi k i x ≤ 1 := by
  have := sub_pos.2 (a.1.trans_lt a.2)
  --> this : 0 < uT k (i + 1) - uT k i
  exact ⟨div_nonneg (sub_nonneg.2 a.1) this.le,(div_le_one this).2 (by linarith [a.2])⟩
lemma ip_cell (h : UM) (k i) {x} (hk : k<3) (hi : i<sel k 64 116 58) (a : x ∈ Set.Ico (uT k i) (uT k (i+1))) (f) : ip k f x = f i+(f (i+1)-f i)*xi k i x := by
  rw [ip_gen h hk hi (fun _ => a.1) (fun _ => a.2),min_eq_right (xi_mem a).2,max_eq_right (xi_mem a).1]
lemma locate (t : ℕ → ℝ) (x : ℝ) (n : ℕ) : ∃ i<n+1, ((0 < i) → t i ≤ x) ∧ (i+1<n+1 → x<t (i+1)) := by
  induction n with
  --> ⊢ ∃ i < 0 + 1, (0 < i → t i ≤ x) ∧ (i + 1 < 0 + 1 → x < t (i + 1))
  | zero => exact ⟨0,by simp⟩
  | succ n ih =>
    --> ih : ∃ i < n + 1, (0 < i → t i ≤ x) ∧ (i + 1 < n + 1 → x < t (i + 1))
    --> ⊢ ∃ i < n + 1 + 1, (0 < i → t i ≤ x) ∧ (i + 1 < n + 1 + 1 → x < t (i + 1))
    obtain ⟨i,a,b,c⟩ := ih
    --> i : ℕ;  a : i < n + 1;  b : 0 < i → t i ≤ x;  c : i + 1 < n + 1 → x < t (i + 1)
    by_cases h : t (n+1) ≤ x
    --> h : t (n + 1) ≤ x
    · exact ⟨n+1,by simp [h]⟩
    --> h : ¬t (n + 1) ≤ x
    · exact ⟨i,by omega,b,by grind⟩
def bas (o : ℕ) (x : Space) := ip 0 (fun i => ip 1 (fun j => ip 2 (uB o i j) (x 2)) (x 1)) (x 0)
def pol (i j l : ℕ) (A : ℕ → ℝ) (x : Space) := ∑ m ∈ range 8, A m*∏ k : Fin 3, xi k (sel k i j l) (x k)^ubit k m
def Repr3 (f : Space → ℝ) (A : ℕ → ℕ → ℕ → ℕ → ℝ) := ∀ i<64, ∀ j<116, ∀ l<58, ∀ x ∈ bx uT i j l, f x=pol i j l (A i j l) x
lemma bas_rep (h : UM) (o) : Repr3 (bas o) (uA o) := by
  intro i hi j hj l hl x hx
  --> i : ℕ;  hi : i < 64;  j : ℕ;  hj : j < 116;  l : ℕ;  hl : l < 58;  x : Space;  hx : x ∈ bx uT i j l
  --> ⊢ bas o x = pol i j l (uA o i j l) x
  simp only [bas,ip_cell h 0 i (by omega) hi (hx 0),ip_cell h 1 j (by omega) hj (hx 1),ip_cell h 2 l (by omega) hl (hx 2)]
  simp [pol,sum_range_succ,Fin.prod_univ_three,ubit,sel,uA]; ring
lemma bas_supp (h : Up.Facts) {o x} (ho : o<3) (hx : bas o x ≠ 0) : x ∈ region ∧ x ∈ whole uT 64 116 58 := by
  obtain ⟨i,hi,a,a'⟩ := locate (uT 0) (x 0) 63
  --> i : ℕ;  hi : i < 63 + 1;  a : 0 < i → uT 0 i ≤ x.ofLp 0
  --> a' : i + 1 < 63 + 1 → x.ofLp 0 < uT 0 (i + 1)
  obtain ⟨j,hj,b,b'⟩ := locate (uT 1) (x 1) 115
  --> j : ℕ;  hj : j < 115 + 1;  b : 0 < j → uT 1 j ≤ x.ofLp 1
  --> b' : j + 1 < 115 + 1 → x.ofLp 1 < uT 1 (j + 1)
  obtain ⟨l,hl,c,c'⟩ := locate (uT 2) (x 2) 57
  --> l : ℕ;  hl : l < 57 + 1;  c : 0 < l → uT 2 l ≤ x.ofLp 2
  --> c' : l + 1 < 57 + 1 → x.ofLp 2 < uT 2 (l + 1)
  rcases h.2.1 i hi j hj l hl with ⟨p,_,q,_,r,_,s⟩ | z
  --> p : 0 < i;  left✝² : i < 63;  q : 0 < j;  left✝¹ : j < 115;  r : 0 < l;  left✝ : l < 57
  --> s : ∑ k ∈ range 3, far (uT k (sel k i j l)) (uT k (sel k i j l + 1)) / axs k ^ 2 < 1
  · have m : x ∈ bx uT i j l := by
      intro k; fin_cases k
      --> ⊢ x.ofLp ((fun i => i) ⟨0, ⋯⟩) ∈ Set.Ico ((fun k => uT (↑k) (sel (↑k) i j l)) ((fun i => i) ⟨0, ⋯⟩)) ((fun k => uT (↑k) (sel (↑k) i j l + 1)) ((fun i => i) ⟨0, ⋯⟩))
      exacts [⟨a p,a' (by omega)⟩,⟨b q,b' (by omega)⟩,⟨c r,c' (by omega)⟩]
    constructor
    --> ⊢ x ∈ region
    · rw [sum_range] at s
      --> s : ∑ i_1, far (uT (↑i_1) (sel (↑i_1) i j l)) (uT (↑i_1) (sel (↑i_1) i j l + 1)) / axs ↑i_1 ^ 2 < 1
      exact (reg_iff x).2 (lt_of_le_of_lt (sum_le_sum fun k _ => div_le_div_of_nonneg_right (le_far (m k).1 (m k).2.le) (sq_nonneg _)) s)
    --> ⊢ x ∈ whole uT 64 116 58
    · exact fun k => ⟨(UM.mono h.1 k.2 (Nat.zero_le _) (sel_lt hi hj hl k).le).trans (m k).1,(m k).2.trans_le (UM.mono h.1 k.2 (sel_lt hi hj hl k) le_rfl)⟩
  --> z : ∀ o < 3, ∀ a < 2, ∀ b < 2, ∀ c < 2, uB o (i + a) (j + b) (l + c) = 0
  · refine absurd ?_ hx
    --> ⊢ bas o x = 0
    have z := z o ho
    --> z : ∀ a < 2, ∀ b < 2, ∀ c < 2, uB o (i + a) (j + b) (l + c) = 0
    simp only [Nat.forall_lt_succ_right,Nat.not_lt_zero,false_imp_iff,implies_true,true_and,add_zero] at z
    --> z : ((uB o i j l = 0 ∧ uB o i j (l + 1) = 0) ∧ uB o i (j + 1) l = 0 ∧ uB o i (j + 1) (l + 1) = 0) ∧ (uB o (i + 1) j l = 0 ∧ uB o (i + 1) j (l + 1) = 0) ∧ uB o (i + 1) (j + 1) l = 0 ∧ uB o (i + 1) (j + 1) (l + 1) = 0
    simp only [bas,ip_gen h.1 (k:=0) (by omega) hi a a',ip_gen h.1 (k:=1) (by omega) hj b b',ip_gen h.1 (k:=2) (by omega) hl c c']
    simp [z]
lemma reg_norm {x : Space} (h : x ∈ region) : ‖x‖ ≤ 5.5 := by
  have e := nsq x 0
  --> e : ‖x - 0‖ ^ 2 = ∑ k, (x.ofLp k - WithLp.ofLp 0 k) ^ 2
  simp [Fin.sum_univ_three] at e
  --> e : ‖x‖ ^ 2 = x.ofLp 0 ^ 2 + x.ofLp 1 ^ 2 + x.ofLp 2 ^ 2
  simp only [region,Set.mem_setOf_eq] at h
  --> h : (x.ofLp 0 / 1.3) ^ 2 + (x.ofLp 1 / 5.3) ^ 2 + (x.ofLp 2 / 0.8) ^ 2 < 1
  norm_num [div_pow] at h
  --> h : x.ofLp 0 ^ 2 / (169 / 100) + x.ofLp 1 ^ 2 / (2809 / 100) + x.ofLp 2 ^ 2 / (16 / 25) < 1
  nlinarith [sq_nonneg (x 0),sq_nonneg (x 2)]
lemma mom1 {k i} (h : uT k i<uT k (i+1)) (n : ℕ) : ∫ x in Set.Ico (uT k i) (uT k (i+1)), xi k i x^n = uh k i*(1/(n+1)) := by
  have p := (sub_pos.2 h).ne'
  --> p : uT k (i + 1) - uT k i ≠ 0
  rw [integral_Ico_eq_integral_Ioc,← intervalIntegral.integral_of_le h.le]
  --> ⊢ ∫ (x : ℝ) in uT k i..uT k (i + 1), xi k i x ^ n = uh k i * (1 / (↑n + 1))
  unfold xi
  --> ⊢ ∫ (x : ℝ) in uT k i..uT k (i + 1), ((x - uT k i) / uh k i) ^ n = uh k i * (1 / (↑n + 1))
  rw [intervalIntegral.integral_comp_sub_right (fun x => (x/uh k i)^n),intervalIntegral.integral_comp_div (fun x => x^n) (show uh k i ≠ 0 from p)]
  --> ⊢ uh k i • ∫ (x : ℝ) in (uT k i - uT k i) / uh k i..(uT k (i + 1) - uT k i) / uh k i, x ^ n = uh k i * (1 / (↑n + 1))
  simp [uh,p]
lemma cint {a b} {f : Space → ℝ} (h : Continuous f) : Integrable f (volume.restrict (cuboid a b)) := by
  refine (h.continuousOn.integrableOn_compact ((isCompact_Icc (a:=a) (b:=b)).image (PiLp.continuous_toLp 2 _))).mono_set ?_
  --> ⊢ cuboid a b ⊆ WithLp.toLp 2 '' Set.Icc a b
  exact fun x hx => ⟨x.ofLp,⟨fun k => (hx k).1,fun k => (hx k).2.le⟩,rfl⟩
lemma mom (h : UM) {i j l} (hi : i<64) (hj : j<116) (hl : l<58) (d : ℕ) (A B) {f : Space → ℝ}
    (hf : ∀ x ∈ bx uT i j l, f x=(∏ k : Fin 3, xi k (sel k i j l) (x k)^(if k.1=d then 1 else 0))*(pol i j l A x*pol i j l B x)) :
    ∫ x in bx uT i j l, f x = uV i j l*∑ m ∈ range 8, ∑ n ∈ range 8, A m*uM d m n*B n := by
  unfold bx
  --> ⊢ ∫ (x : Space) in cuboid (fun k => uT (↑k) (sel (↑k) i j l)) fun k => uT (↑k) (sel (↑k) i j l + 1), f x = …
  rw [setIntegral_congr_fun measurableSet_cuboid (g := fun x : Space => ∑ m ∈ range 8, ∑ n ∈ range 8, A m*B n*∏ k : Fin 3, xi k (sel k i j l) (x k)^(ubit k m+ubit k n+if k.1=d then 1 else 0))]
  --> ⊢ ∫ (x : Space) in …, ∑ m ∈ range 8, ∑ n ∈ range 8, A m * B n * ∏ k, xi (↑k) (sel (↑k) i j l) (x.ofLp k) ^ (ubit (↑k) m + ubit (↑k) n + if ↑k = d then 1 else 0) ∂volume = …
  · rw [integral_finsetSum _ (fun _ _ => cint (by unfold xi; fun_prop)),mul_sum]
    --> ⊢ ∑ i_1 ∈ range 8, ∫ (a : Space) in …, ∑ n ∈ range 8, A i_1 * B n * ∏ k, xi (↑k) (sel (↑k) i j l) (a.ofLp k) ^ (ubit (↑k) i_1 + ubit (↑k) n + if ↑k = d then 1 else 0) = ∑ i_1 ∈ range 8, uV i j l * ∑ n ∈ range 8, A i_1 * uM d i_1 n * B n
    refine seqq fun m _ => ?_
    --> m : ℕ;  x✝ : m < 8
    --> ⊢ ∫ (a : Space) in …, ∑ n ∈ range 8, A m * B n * ∏ k, xi (↑k) (sel (↑k) i j l) (a.ofLp k) ^ (ubit (↑k) m + ubit (↑k) n + if ↑k = d then 1 else 0) = uV i j l * ∑ n ∈ range 8, A m * uM d m n * B n
    rw [integral_finsetSum _ (fun _ _ => cint (by unfold xi; fun_prop)),mul_sum]
    --> ⊢ ∑ i_1 ∈ range 8, ∫ (a : Space) in …, A m * B i_1 * ∏ k, xi (↑k) (sel (↑k) i j l) (a.ofLp k) ^ (ubit (↑k) m + ubit (↑k) i_1 + if ↑k = d then 1 else 0) = ∑ i_1 ∈ range 8, uV i j l * (A m * uM d m i_1 * B i_1)
    refine seqq fun n _ => ?_
    --> n : ℕ;  x✝ : n < 8
    --> ⊢ ∫ (a : Space) in …, A m * B n * ∏ k, xi (↑k) (sel (↑k) i j l) (a.ofLp k) ^ (ubit (↑k) m + ubit (↑k) n + if ↑k = d then 1 else 0) = uV i j l * (A m * uM d m n * B n)
    rw [integral_const_mul,integral_cuboid_prod (fun k x => xi k (sel k i j l) x^(ubit k m+ubit k n+if k.1=d then 1 else 0))]
    --> ⊢ A m * B n * ∏ k, ∫ (t : ℝ) in Set.Ico (uT (↑k) (sel (↑k) i j l)) (uT (↑k) (sel (↑k) i j l + 1)), xi (↑k) (sel (↑k) i j l) t ^ … = uV i j l * (A m * uM d m n * B n)
    simp only [fun k : Fin 3 => mom1 (h k k.2 _ (sel_lt hi hj hl k)),prod_mul_distrib,uV,uM,prod_range]; /-> ⊢ A m * B n * ((∏ x, uh (↑x) (sel (↑x) i j l)) * ∏ x, 1 / (↑(ubit (↑x) m + ubit (↑x) n + if ↑x = d then 1 else 0) + 1)) = (∏ x, uh (↑x) (sel (↑x) i j l)) * ((A m * ∏ x, 1 / (↑(ubit (↑x) m + ubit (↑x) n + if ↑x = d then 1 else 0) + 1)) * B n) -/ ring
  --> ⊢ Set.EqOn f (fun x => ∑ m ∈ range 8, ∑ n ∈ range 8, A m * B n * ∏ k, xi (↑k) (sel (↑k) i j l) (x.ofLp k) ^ (ubit (↑k) m + ubit (↑k) n + if ↑k = d then 1 else 0)) (cuboid (fun k => uT (↑k) (sel (↑k) i j l)) …)
  · intro x hx
    --> x : Space;  hx : x ∈ cuboid (fun k => uT (↑k) (sel (↑k) i j l)) fun k => uT (↑k) (sel (↑k) i j l + 1)
    --> ⊢ f x = (fun x => ∑ m ∈ range 8, ∑ n ∈ range 8, A m * B n * ∏ k, xi (↑k) (sel (↑k) i j l) (x.ofLp k) ^ (ubit (↑k) m + ubit (↑k) n + if ↑k = d then 1 else 0)) x
    rw [hf x hx,pol,pol,sum_mul_sum]; simp only [mul_sum,pow_add,prod_mul_distrib]
    exact seqq fun _ _ => seqq fun _ _ => by ring
def orb (o : ℕ) (x : Space) := ∑ p ∈ range 3, uU o p*bas p x
lemma orb_rep (h : UM) (o) : Repr3 (orb o) (uC o) := by
  intro i hi j hj l hl x hx
  --> i : ℕ;  hi : i < 64;  j : ℕ;  hj : j < 116;  l : ℕ;  hl : l < 58;  x : Space;  hx : x ∈ bx uT i j l
  --> ⊢ orb o x = pol i j l (uC o i j l) x
  simp only [orb,fun p => bas_rep h p i hi j hj l hl x hx,pol,uC,mul_sum,sum_mul,mul_assoc]; /-> ⊢ ∑ x_1 ∈ range 3, ∑ i_1 ∈ range 8, uU o x_1 * (uA x_1 i j l i_1 * ∏ x_2, xi (↑x_2) (sel (↑x_2) i j l) (x.ofLp x_2) ^ ubit (↑x_2) i_1) = ∑ m ∈ range 8, ∑ x_1 ∈ range 3, uU o x_1 * (uA x_1 i j l m * ∏ x_2, xi (↑x_2) (sel (↑x_2) i j l) (x.ofLp x_2) ^ ubit (↑x_2) m) -/ exact sum_comm
lemma orb_supp (h : Up.Facts) {o x} (hx : orb o x ≠ 0) : x ∈ region ∧ x ∈ whole uT 64 116 58 := by
  obtain ⟨p,a,b⟩ := exists_ne_zero_of_sum_ne_zero hx
  --> p : ℕ;  a : p ∈ range 3;  b : uU o p * bas p x ≠ 0
  exact bas_supp h (mem_range.1 a) (right_ne_zero_of_mul b)
lemma orb_zero (h : Up.Facts) (o) {x} (hx : x ∉ whole uT 64 116 58) : orb o x=0 := by_contra fun n => hx (orb_supp h n).2
lemma mass3 (h : UM) {i j l} (hi : i<64) (hj : j<116) (hl : l<58) (o) : ∫ x in bx uT i j l, orb o x^2 = um o 3 i j l :=
  mom h hi hj hl 3 _ _ fun x hx => by simp [Fin.prod_univ_three,orb_rep h o i hi j hj l hl x hx,sq]
lemma massk (h : UM) {i j l} (hi : i<64) (hj : j<116) (hl : l<58) (o) (k : Fin 3) : ∫ x in bx uT i j l, xi k (sel k i j l) (x k)*orb o x^2 = um o k i j l :=
  mom h hi hj hl k _ _ fun x hx => by simp [Fin.val_inj,orb_rep h o i hi j hj l hl x hx,sq]
lemma pd_right {f : Space → ℝ} {x v d} (h : DifferentiableAt ℝ f x) (e : ∀ᶠ t in nhdsWithin (0:ℝ) (Set.Ici 0), f (x+t•v)=f x+t*d) : pd v f x=d := by
  have a : HasDerivAt (fun t : ℝ => f (x+t•v)) (pd v f x) 0 := h.hasFDerivAt.hasLineDerivAt v
  exact (uniqueDiffWithinAt_Ici 0).eq_deriv _ a.hasDerivWithinAt (((hasDerivAt_mul_const d).const_add (f x)).hasDerivWithinAt.congr_of_eventuallyEq e (by simp))
lemma stay (a b) (x : Space) (k) : ∀ᶠ t : ℝ in nhdsWithin (0:ℝ) (Set.Ici 0), (x+t•QM.unit k ∈ cuboid a b ↔ x ∈ cuboid a b) := by
  have e (c : ℝ) : ∀ᶠ t : ℝ in nhdsWithin (0:ℝ) (Set.Ici 0), (x k+t<c ↔ x k<c) := by
    by_cases h : x k<c
    --> h : x.ofLp k < c
    · filter_upwards [nhdsWithin_le_nhds (Iio_mem_nhds (sub_pos.2 h))] with t ht; simp only [Set.mem_Iio,Set.mem_Ici] at ht; /-> t : ℝ;  ht : t < c - x.ofLp k -/ constructor <;> intro <;> linarith
    --> h : ¬x.ofLp k < c
    · filter_upwards [self_mem_nhdsWithin] with t ht; simp only [Set.mem_Iio,Set.mem_Ici] at ht; /-> t : ℝ;  ht : 0 ≤ t -/ constructor <;> intro <;> linarith
  filter_upwards [e (a k),e (b k)] with t p q
  --> t : ℝ;  p : x.ofLp k + t < a k ↔ x.ofLp k < a k;  q : x.ofLp k + t < b k ↔ x.ofLp k < b k
  refine forall_congr' fun m => ?_
  --> m : Fin 3  ⊢ (x + t • unit k).ofLp m ∈ Set.Ico (a m) (b m) ↔ x.ofLp m ∈ Set.Ico (a m) (b m)
  by_cases h : m=k <;> simp [QM.unit,h]; /-> h : m = k  ⊢ a k ≤ x.ofLp k + t ∧ x.ofLp k + t < b k ↔ a k ≤ x.ofLp k ∧ x.ofLp k < b k -/ simp only [← not_lt,p,q]
lemma orb_kin (h : Up.Facts) {o} (T : Trial (orb o)) : ∫ x, gradSq (orb o) x = uK o := by
  unfold gradSq uK
  --> ⊢ ∫ (x : Space), ∑ k, pd (unit k) (orb o) x ^ 2 = ∑ k ∈ range 3, ∑ i ∈ range 64, ∑ j ∈ range 116, ∑ l ∈ range 58, ukc o k i j l
  rw [integral_finsetSum _ (by intros; fun_prop),sum_range]
  --> ⊢ ∑ i, ∫ (a : Space), pd (unit i) (orb o) a ^ 2 = ∑ i, ∑ i_1 ∈ range 64, ∑ j ∈ range 116, ∑ l ∈ range 58, ukc o (↑i) i_1 j l
  refine sum_congr rfl fun k _ => ?_
  --> k : Fin 3;  x✝ : k ∈ univ
  --> ⊢ ∫ (a : Space), pd (unit k) (orb o) a ^ 2 = ∑ i ∈ range 64, ∑ j ∈ range 116, ∑ l ∈ range 58, ukc o (↑k) i j l
  rw [← setIntegral_eq_integral_of_ae_compl_eq_zero (s := whole uT 64 116 58),grid3 h.1 (by fun_prop)]
  --> ⊢ ∑ i ∈ range 64, ∑ j ∈ range 116, ∑ l ∈ range 58, ∫ (x : Space) in bx uT i j l, pd (unit k) (orb o) x ^ 2 = …
  · refine seqq fun i hi => seqq fun j hj => seqq fun l hl => ?_
    --> i : ℕ;  hi : i < 64;  j : ℕ;  hj : j < 116;  l : ℕ;  hl : l < 58
    --> ⊢ ∫ (x : Space) in bx uT i j l, pd (unit k) (orb o) x ^ 2 = ukc o (↑k) i j l
    let d := fun m => if ubit k m=0 then uC o i j l (m+sel k 4 2 1)/uh k (sel k i j l) else 0
    refine Eq.trans ?_ (mom h.1 hi hj hl 3 d d (f := fun x => pol i j l d x^2) (by simp [Fin.prod_univ_three,sq]))
    --> ⊢ ∫ (x : Space) in bx uT i j l, pd (unit k) (orb o) x ^ 2 = ∫ (x : Space) in bx uT i j l, pol i j l d x ^ 2
    refine setIntegral_congr_ae measurableSet_cuboid ?_
    --> ⊢ ∀ᵐ (x : Space), x ∈ bx uT i j l → pd (unit k) (orb o) x ^ 2 = pol i j l d x ^ 2
    filter_upwards [T.ae_differentiableAt] with x D hx
    --> x : Space;  D : DifferentiableAt ℝ (orb o) x;  hx : x ∈ bx uT i j l
    congr 1
    --> ⊢ pd (unit k) (orb o) x = pol i j l d x
    apply pd_right D
    --> ⊢ ∀ᶠ (t : ℝ) in nhdsWithin 0 (Set.Ici 0), orb o (x + t • unit k) = orb o x + t * pol i j l d x
    refine (stay _ _ x k).mono fun t (ht : _ ∈ bx uT i j l ↔ _) => ?_
    --> t : ℝ
    --> ht : x + t • unit k ∈ bx uT i j l ↔ x ∈ cuboid (fun k => uT (↑k) (sel (↑k) i j l)) fun k => uT (↑k) (sel (↑k) i j l + 1)
    rw [orb_rep h.1 o i hi j hj l hl x hx,orb_rep h.1 o i hi j hj l hl _ (ht.2 hx)]
    --> ⊢ pol i j l (uC o i j l) (x + t • unit k) = pol i j l (uC o i j l) x + t * pol i j l d x
    fin_cases k <;> simp [pol,sum_range_succ,Fin.prod_univ_three,ubit,sel,d,QM.unit,xi] <;> ring
  --> ⊢ ∀ᵐ (x : Space), x ∉ whole uT 64 116 58 → pd (unit k) (orb o) x ^ 2 = 0
  · filter_upwards [T.ae_differentiableAt] with x D hx
    --> x : Space;  D : DifferentiableAt ℝ (orb o) x;  hx : x ∉ whole uT 64 116 58
    rw [pd_right (d:=0) D]; /-> ⊢ 0 ^ 2 = 0 -/ simp
    --> ⊢ ∀ᶠ (t : ℝ) in nhdsWithin 0 (Set.Ici 0), orb o (x + t • unit k) = orb o x + t * 0
    refine (stay _ _ x k).mono fun t (ht : _ ∈ whole uT 64 116 58 ↔ _) => ?_
    --> t : ℝ
    --> ht : x + t • unit k ∈ whole uT 64 116 58 ↔ x ∈ cuboid (fun k => uT (↑k) 0) fun k => uT (↑k) (sel (↑k) 64 116 58)
    simp [orb_zero h o hx,orb_zero h o (mt ht.1 hx)]
lemma orb_att (h : Up.Facts) {o} (T : Trial (orb o)) (a) : uat o a ≤ ∫ x, 1/‖x-nuc a‖*orb o x^2 := by
  rw [gridAll h.1 (by fun_prop) (fun x hx => by simp [orb_zero h o hx])]
  --> ⊢ uat o a ≤ ∑ i ∈ range 64, ∑ j ∈ range 116, ∑ l ∈ range 58, ∫ (x : Space) in bx uT i j l, 1 / ‖x - nuc a‖ * orb o x ^ 2
  refine sle fun i hi => sle fun j hj => sle fun l hl => ?_
  --> i : ℕ;  hi : i < 64;  j : ℕ;  hj : j < 116;  l : ℕ;  hl : l < 58
  --> ⊢ uac o a i j l (us a i j l) ≤ ∫ (x : Space) in bx uT i j l, 1 / ‖x - nuc a‖ * orb o x ^ 2
  have hs : 0 ≤ us a i j l := Real.sqrt_nonneg _
  generalize us a i j l = s at hs
  --> s : ℝ;  hs : 0 ≤ s  ⊢ uac o a i j l s ≤ ∫ (x : Space) in bx uT i j l, 1 / ‖x - nuc a‖ * orb o x ^ 2
  have C := T.continuous
  --> C : Continuous (orb o)
  simp only [uac,sum_range,← massk h.1 hi hj hl,← mass3 h.1 hi hj hl,← integral_const_mul,bx]
  rw [← integral_finsetSum _ (fun _ _ => cint (by unfold xi; fun_prop)),← integral_sub (cint (by fun_prop)) (cint (by unfold xi; /-> ⊢ Continuous fun a_1 => ∑ i_1, s ^ 3 / 2 * ((uT (↑i_1) (sel (↑i_1) i j l + 1) - nR a ↑i_1) ^ 2 - (uT (↑i_1) (sel (↑i_1) i j l) - nR a ↑i_1) ^ 2) * ((a_1.ofLp i_1 - uT (↑i_1) (sel (↑i_1) i j l)) / uh (↑i_1) (sel (↑i_1) i j l) * orb o a_1 ^ 2) -/ fun_prop))]
  refine setIntegral_mono_on_ae (cint (by unfold xi; fun_prop)) (by igr) measurableSet_cuboid ?_
  --> ⊢ ∀ᵐ (x : Space), (x ∈ cuboid (fun k => uT (↑k) (sel (↑k) i j l)) fun k => uT (↑k) (sel (↑k) i j l + 1)) → (3 * s / 2 - s ^ 3 / 2 * ∑ i_1, (uT (↑i_1) (sel (↑i_1) i j l) - nR a ↑i_1) ^ 2) * orb o x ^ 2 - ∑ i_1, s ^ 3 / 2 * ((uT (↑i_1) (sel (↑i_1) i j l + 1) - nR a ↑i_1) ^ 2 - (uT (↑i_1) (sel (↑i_1) i j l) - nR a ↑i_1) ^ 2) * (xi (↑i_1) (sel (↑i_1) i j l) (x.ofLp i_1) * orb o x ^ 2) ≤ 1 / ‖x - nuc a‖ * orb o x ^ 2
  filter_upwards [volume.ae_ne (nuc a)] with x n hx
  --> x : Space;  n : x ≠ nuc a
  --> hx : x ∈ cuboid (fun k => uT (↑k) (sel (↑k) i j l)) fun k => uT (↑k) (sel (↑k) i j l + 1)
  simp only [← mul_assoc,← sum_mul,← sub_mul]
  --> ⊢ (3 * s / 2 - … - ∑ i_1, … * …) * orb o x ^ 2 ≤ 1 / ‖x - nuc a‖ * orb o x ^ 2
  refine mul_le_mul_of_nonneg_right ?_ (sq_nonneg _)
  --> ⊢ … - … ≤ 1 / ‖x - nuc a‖
  have r : 0<‖x-nuc a‖ := norm_pos_iff.2 (sub_ne_zero.2 n)
  have t : 3*s/2-s^3/2*‖x-nuc a‖^2 ≤ 1/‖x-nuc a‖ := by
    rw [le_div_iff₀ r]; /-> ⊢ (3 * s / 2 - s ^ 3 / 2 * ‖x - nuc a‖ ^ 2) * ‖x - nuc a‖ ≤ 1 -/ linarith [show 0 ≤ (s*‖x-nuc a‖-1)^2*(s*‖x-nuc a‖+2) by positivity]
  refine le_trans ?_ t
  --> ⊢ … ≤ 3 * s / 2 - s ^ 3 / 2 * ‖x - nuc a‖ ^ 2
  rw [nsq,sub_sub,mul_sum,mul_sum,← sum_add_distrib]
  --> ⊢ 3 * s / 2 - ∑ x_1, (s ^ 3 / 2 * (uT (↑x_1) (sel (↑x_1) i j l) - nR a ↑x_1) ^ 2 + s ^ 3 / 2 * ((uT (↑x_1) (sel (↑x_1) i j l + 1) - nR a ↑x_1) ^ 2 - (uT (↑x_1) (sel (↑x_1) i j l) - nR a ↑x_1) ^ 2) * xi (↑x_1) (sel (↑x_1) i j l) (x.ofLp x_1)) ≤ 3 * s / 2 - ∑ i, s ^ 3 / 2 * (x.ofLp i - (nuc a).ofLp i) ^ 2
  refine sub_le_sub_left (sum_le_sum fun k _ => ?_) _
  --> k : Fin 3;  x✝ : k ∈ univ
  --> ⊢ s ^ 3 / 2 * (x.ofLp k - (nuc a).ofLp k) ^ 2 ≤ s ^ 3 / 2 * (uT (↑k) (sel (↑k) i j l) - nR a ↑k) ^ 2 + s ^ 3 / 2 * ((uT (↑k) (sel (↑k) i j l + 1) - nR a ↑k) ^ 2 - (uT (↑k) (sel (↑k) i j l) - nR a ↑k) ^ 2) * xi (↑k) (sel (↑k) i j l) (x.ofLp k)
  obtain ⟨p,q⟩ := xi_mem (hx k)
  --> p : 0 ≤ xi (↑k) (sel (↑k) i j l) (x.ofLp k);  q : xi (↑k) (sel (↑k) i j l) (x.ofLp k) ≤ 1
  have e : x k=uT k (sel k i j l)+xi k (sel k i j l) (x k)*uh k (sel k i j l) := by
    rw [xi,div_mul_cancel₀]; ring; /-> ⊢ uh (↑k) (sel (↑k) i j l) ≠ 0 -/ exact (sub_pos.2 ((hx k).1.trans_lt (hx k).2)).ne'
  generalize xi k (sel k i j l) (x k) = z at *
  --> z : ℝ;  p : 0 ≤ z;  q : z ≤ 1;  e : x.ofLp k = uT (↑k) (sel (↑k) i j l) + z * uh (↑k) (sel (↑k) i j l)
  --> ⊢ s ^ 3 / 2 * (x.ofLp k - (nuc a).ofLp k) ^ 2 ≤ s ^ 3 / 2 * (uT (↑k) (sel (↑k) i j l) - nR a ↑k) ^ 2 + s ^ 3 / 2 * ((uT (↑k) (sel (↑k) i j l + 1) - nR a ↑k) ^ 2 - (uT (↑k) (sel (↑k) i j l) - nR a ↑k) ^ 2) * z
  have q := sub_nonneg.2 q
  --> q : 0 ≤ 1 - z
  have : 0 ≤ s^3*z*(1-z)*uh k (sel k i j l)^2 := by positivity
  rw [e,nuc_ap]; unfold uh at *; /-> e : x.ofLp k = uT (↑k) (sel (↑k) i j l) + z * (uT (↑k) (sel (↑k) i j l + 1) - uT (↑k) (sel (↑k) i j l));  this : 0 ≤ s ^ 3 * z * (1 - z) * (uT (↑k) (sel (↑k) i j l + 1) - uT (↑k) (sel (↑k) i j l)) ^ 2  ⊢ s ^ 3 / 2 * (uT (↑k) (sel (↑k) i j l) + z * (uT (↑k) (sel (↑k) i j l + 1) - uT (↑k) (sel (↑k) i j l)) - nR a ↑k) ^ 2 ≤ … -/ linarith
lemma cellmax (h : Up.Facts) {o} (T : Trial (orb o)) {f : Space → ℝ} {c : ℕ → ℕ → ℕ → ℝ} (I : Integrable fun x => f x*orb o x^2)
    (H : ∀ i j l, ∀ x ∈ bx uT i j l, orb o x ≠ 0 → f x ≤ c i j l) : ∫ x, f x*orb o x^2 ≤ ∑ i ∈ range 64, ∑ j ∈ range 116, ∑ l ∈ range 58, c i j l*um o 3 i j l := by
  rw [gridAll h.1 I (fun x hx => by simp [orb_zero h o hx])]
  --> ⊢ ∑ i ∈ range 64, ∑ j ∈ range 116, ∑ l ∈ range 58, ∫ (x : Space) in bx uT i j l, f x * orb o x ^ 2 ≤ …
  refine sle fun i hi => sle fun j hj => sle fun l hl => ?_
  --> i : ℕ;  hi : i < 64;  j : ℕ;  hj : j < 116;  l : ℕ;  hl : l < 58
  --> ⊢ ∫ (x : Space) in bx uT i j l, f x * orb o x ^ 2 ≤ c i j l * um o 3 i j l
  rw [← mass3 h.1 hi hj hl,← integral_const_mul]
  --> ⊢ ∫ (x : Space) in bx uT i j l, f x * orb o x ^ 2 ≤ ∫ (a : Space) in bx uT i j l, c i j l * orb o a ^ 2
  refine setIntegral_mono_on I.integrableOn (by igr) measurableSet_cuboid fun x hx => ?_
  --> x : Space;  hx : x ∈ bx uT i j l  ⊢ f x * orb o x ^ 2 ≤ c i j l * orb o x ^ 2
  by_cases z : orb o x=0
  --> z : orb o x = 0
  · simp [z]
  --> z : ¬orb o x = 0
  · exact mul_le_mul_of_nonneg_right (H i j l x hx z) (sq_nonneg _)
lemma kern (h : Up.Facts) {r : ℝ} (p : 0 ≤ r) (q : r ≤ 11) : 1/r ≤ ∑ t ∈ range 14, uw t*Real.exp (-ual t*r^2)+0.00075*(1/r^2) := by
  obtain ⟨-,-,w,e,H,-⟩ := h
  --> w : ∀ t < 14, 0 ≤ ual t ∧ 0 ≤ uw t;  e : 11 < ur uN
  --> H : ∀ i < uN, 1 / ur i ≤ ∑ t ∈ range 14, uw t * Real.exp (-ual t * ur (i + 1) ^ 2) + 75e-5 / ur (i + 1) ^ 2
  have : r ≤ ur uN := by linarith
  suffices ∀ n ≤ uN, r ≤ ur n → _ from this uN le_rfl ‹_›
  --> ⊢ ∀ n ≤ uN, r ≤ ur n → 1 / r ≤ ∑ t ∈ range 14, uw t * Real.exp (-ual t * r ^ 2) + 75e-5 * (1 / r ^ 2)
  intro n
  --> n : ℕ
  --> ⊢ n ≤ uN → r ≤ ur n → 1 / r ≤ ∑ t ∈ range 14, uw t * Real.exp (-ual t * r ^ 2) + 75e-5 * (1 / r ^ 2)
  induction n with
  | zero =>
    --> ⊢ 0 ≤ uN → r ≤ ur 0 → 1 / r ≤ ∑ t ∈ range 14, uw t * Real.exp (-ual t * r ^ 2) + 75e-5 * (1 / r ^ 2)
    intro _ b
    --> a✝ : 0 ≤ uN;  b : r ≤ ur 0
    refine le_add_of_nonneg_of_le (sum_nonneg fun t ht => mul_nonneg (w t (mem_range.1 ht)).2 (Real.exp_pos _).le) ?_
    --> ⊢ 1 / r ≤ 75e-5 * (1 / r ^ 2)
    rcases p.eq_or_lt with rfl | p
    --> p : 0 ≤ 0;  q : 0 ≤ 11;  this : 0 ≤ ur uN;  b : 0 ≤ ur 0  ⊢ 1 / 0 ≤ 75e-5 * (1 / 0 ^ 2)
    · simp
    --> p : 0 < r
    simp only [ur,pow_zero] at b
    --> b : r ≤ 5e-4 * 1
    rw [mul_one_div,div_le_div_iff₀ p (by positivity)]; /-> ⊢ 1 * r ^ 2 ≤ 75e-5 * r -/ nlinarith
  | succ n ih =>
    --> ih : n ≤ uN → r ≤ ur n → 1 / r ≤ ∑ t ∈ range 14, uw t * Real.exp (-ual t * r ^ 2) + 75e-5 * (1 / r ^ 2)
    --> ⊢ n + 1 ≤ uN → r ≤ ur (n + 1) → 1 / r ≤ ∑ t ∈ range 14, uw t * Real.exp (-ual t * r ^ 2) + 75e-5 * (1 / r ^ 2)
    intro a b
    --> a : n + 1 ≤ uN;  b : r ≤ ur (n + 1)
    rcases le_total r (ur n) with c | c
    --> c : r ≤ ur n
    · exact ih (by omega) c
    --> c : ur n ≤ r
    have u : 0<ur n := by unfold ur; /-> ⊢ 0 < 5e-4 * 1.001 ^ n -/ positivity
    have := u.trans_le c
    --> this : 0 < r
    refine (one_div_le_one_div_of_le u c).trans ((H n a).trans (add_le_add (sle fun t ht => ?_) ?_))
    --> t : ℕ;  ht : t < 14  ⊢ uw t * Real.exp (-ual t * ur (n + 1) ^ 2) ≤ uw t * Real.exp (-ual t * r ^ 2)
    · obtain ⟨_,_⟩ := w t ht
      --> left✝ : 0 ≤ ual t;  right✝ : 0 ≤ uw t
      simp only [neg_mul]; /-> ⊢ uw t * Real.exp (-(ual t * ur (n + 1) ^ 2)) ≤ uw t * Real.exp (-(ual t * r ^ 2)) -/ gcongr
    --> ⊢ 75e-5 / ur (n + 1) ^ 2 ≤ 75e-5 * (1 / r ^ 2)
    · rw [mul_one_div]; /-> ⊢ 75e-5 / ur (n + 1) ^ 2 ≤ 75e-5 / r ^ 2 -/ gcongr
def gp (o t i j l : ℕ) := ∑ a ∈ range 64, uE t 0 i a*∑ b ∈ range 116, uE t 1 j b*∑ c ∈ range 58, uE t 2 l c*um o 3 a b c
lemma potl (h : Up.Facts) {o} (T : Trial (orb o)) {i j l y} (hy : y ∈ bx uT i j l) (r : y ∈ region) :
    ∫ z, 1/‖z-y‖*orb o z^2 ≤ ∑ t ∈ range 14, uw t*gp o t i j l+0.003*uK o := by
  have w := h.2.2.1
  --> w : ∀ t < 14, 0 ≤ ual t ∧ 0 ≤ uw t
  have I : ∀ t ∈ range 14, Integrable fun z => Real.exp (-ual t*‖z-y‖^2)*orb o z^2 := fun t ht =>
    Integrable.bdd_mul (c:=1) (by fun_prop) (Continuous.aestronglyMeasurable (by fun_prop)) (.of_forall fun z => by
      --> t : ℕ;  ht : t ∈ range 14;  z : Space  ⊢ ‖Real.exp (-ual t * ‖z - y‖ ^ 2)‖ ≤ 1
      have := (w t (mem_range.1 ht)).1
      --> this : 0 ≤ ual t
      simp; /-> ⊢ 0 ≤ ual t * ‖z - y‖ ^ 2 -/ positivity)
  have I2 := fun t ht => (I t ht).const_mul (uw t)
  --> I2 : ∀ t ∈ range 14, Integrable (fun x => uw t * (Real.exp (-ual t * ‖x - y‖ ^ 2) * orb o x ^ 2)) volume
  have I3 : Integrable fun z => 0.00075*(1/‖z-y‖^2*orb o z^2) := by fun_prop
  refine (integral_mono (by fun_prop) ((integrable_finsetSum _ I2).add I3) fun z => ?_).trans ?_
  --> z : Space
  --> ⊢ 1 / ‖z - y‖ * orb o z ^ 2 ≤ ((fun a => ∑ i ∈ range 14, uw i * (Real.exp (-ual i * ‖a - y‖ ^ 2) * orb o a ^ 2)) + fun z => 75e-5 * (1 / ‖z - y‖ ^ 2 * orb o z ^ 2)) z
  · by_cases e : orb o z=0
    --> e : orb o z = 0
    · simp [e]
    --> e : ¬orb o z = 0
    simp only [Pi.add_apply,← mul_assoc,← sum_mul,← add_mul]
    --> ⊢ 1 / ‖z - y‖ * orb o z ^ 2 ≤ (∑ i ∈ range 14, uw i * Real.exp (-ual i * ‖z - y‖ ^ 2) + 75e-5 * (1 / ‖z - y‖ ^ 2)) * orb o z ^ 2
    exact mul_le_mul_of_nonneg_right (kern h (norm_nonneg _) (by linarith [norm_sub_le z y,reg_norm r,reg_norm (orb_supp h e).1])) (sq_nonneg _)
  --> ⊢ ∫ (x : Space), ((fun a => ∑ i ∈ range 14, uw i * (Real.exp (-ual i * ‖a - y‖ ^ 2) * orb o a ^ 2)) + fun z => 75e-5 * (1 / ‖z - y‖ ^ 2 * orb o z ^ 2)) x ∂volume ≤ …
  rw [integral_add' (integrable_finsetSum _ I2) I3,integral_finsetSum _ I2]
  --> ⊢ ∑ i ∈ range 14, ∫ (a : Space), … ∂volume + ∫ (a : Space), 75e-5 * (1 / ‖a - y‖ ^ 2 * orb o a ^ 2) ∂volume ≤ …
  simp only [integral_const_mul]
  --> ⊢ ∑ x ∈ range 14, uw x * ∫ (a : Space), Real.exp (-ual x * ‖a - y‖ ^ 2) * orb o a ^ 2 ∂volume + 75e-5 * ∫ (a : Space), 1 / ‖a - y‖ ^ 2 * orb o a ^ 2 ∂volume ≤ …
  refine add_le_add (sle fun t ht => mul_le_mul_of_nonneg_left ?_ (w t ht).2) ?_
  --> t : ℕ;  ht : t < 14
  --> ⊢ ∫ (a : Space), Real.exp (-ual t * ‖a - y‖ ^ 2) * orb o a ^ 2 ∂volume ≤ gp o t i j l
  · refine (cellmax h T (I t (mem_range.2 ht)) (c := fun a b c => uE t 0 i a*uE t 1 j b*uE t 2 l c) ?_).trans (by simp only [gp,mul_sum,mul_assoc,le_refl])
    --> ⊢ ∀ (i_1 j_1 l_1 : ℕ), ∀ x ∈ bx uT i_1 j_1 l_1, orb o x ≠ 0 → Real.exp (-ual t * ‖x - y‖ ^ 2) ≤ uE t 0 i i_1 * uE t 1 j j_1 * uE t 2 l l_1
    intro a b c z hz _
    --> a b c : ℕ;  z : Space;  hz : z ∈ bx uT a b c;  a✝ : orb o z ≠ 0
    --> ⊢ Real.exp (-ual t * ‖z - y‖ ^ 2) ≤ uE t 0 i a * uE t 1 j b * uE t 2 l c
    have e k := mul_le_mul_of_nonneg_left (near_le (sub_le_sub (hy k).1 (hz k).2.le) (sub_le_sub (hy k).2.le (hz k).1)) (w t ht).1
    --> e : ∀ (k : Fin 3), ual t * near ((fun k => uT (↑k) (sel (↑k) i j l)) k - (fun k => uT (↑k) (sel (↑k) a b c + 1)) k) ((fun k => uT (↑k) (sel (↑k) i j l + 1)) k - (fun k => uT (↑k) (sel (↑k) a b c)) k) ≤ ual t * (y.ofLp k - z.ofLp k) ^ 2
    have e0 := e 0; have e1 := e 1; have e2 := e 2
    --> e0 : ual t * near ((fun k => uT (↑k) (sel (↑k) i j l)) 0 - (fun k => uT (↑k) (sel (↑k) a b c + 1)) 0) ((fun k => uT (↑k) (sel (↑k) i j l + 1)) 0 - (fun k => uT (↑k) (sel (↑k) a b c)) 0) ≤ ual t * (y.ofLp 0 - z.ofLp 0) ^ 2
    --> e1 : ual t * near ((fun k => uT (↑k) (sel (↑k) i j l)) 1 - (fun k => uT (↑k) (sel (↑k) a b c + 1)) 1) ((fun k => uT (↑k) (sel (↑k) i j l + 1)) 1 - (fun k => uT (↑k) (sel (↑k) a b c)) 1) ≤ ual t * (y.ofLp 1 - z.ofLp 1) ^ 2
    --> e2 : ual t * near ((fun k => uT (↑k) (sel (↑k) i j l)) 2 - (fun k => uT (↑k) (sel (↑k) a b c + 1)) 2) ((fun k => uT (↑k) (sel (↑k) i j l + 1)) 2 - (fun k => uT (↑k) (sel (↑k) a b c)) 2) ≤ ual t * (y.ofLp 2 - z.ofLp 2) ^ 2
    simp [sel] at e0 e1 e2
    --> e0 : ual t * near (uT 0 i - uT 0 (a + 1)) (uT 0 (i + 1) - uT 0 a) ≤ ual t * (y.ofLp 0 - z.ofLp 0) ^ 2
    --> e1 : ual t * near (uT 1 j - uT 1 (b + 1)) (uT 1 (j + 1) - uT 1 b) ≤ ual t * (y.ofLp 1 - z.ofLp 1) ^ 2
    --> e2 : ual t * near (uT 2 l - uT 2 (c + 1)) (uT 2 (l + 1) - uT 2 c) ≤ ual t * (y.ofLp 2 - z.ofLp 2) ^ 2
    rw [norm_sub_rev]
    --> ⊢ Real.exp (-ual t * ‖y - z‖ ^ 2) ≤ uE t 0 i a * uE t 1 j b * uE t 2 l c
    simp only [uE,← Real.exp_add,Real.exp_le_exp,nsq,Fin.sum_univ_three]; /-> ⊢ -ual t * ((y.ofLp 0 - z.ofLp 0) ^ 2 + (y.ofLp 1 - z.ofLp 1) ^ 2 + (y.ofLp 2 - z.ofLp 2) ^ 2) ≤ -ual t * near (uT 0 i - uT 0 (a + 1)) (uT 0 (i + 1) - uT 0 a) + -ual t * near (uT 1 j - uT 1 (b + 1)) (uT 1 (j + 1) - uT 1 b) + -ual t * near (uT 2 l - uT 2 (c + 1)) (uT 2 (l + 1) - uT 2 c) -/ linarith
  --> ⊢ 75e-5 * ∫ (a : Space), 1 / ‖a - y‖ ^ 2 * orb o a ^ 2 ∂volume ≤ 3e-3 * uK o
  · obtain ⟨F,A⟩ := T.exists_approximates
    --> F : ℕ → Space → ℝ;  A : Approximates F (orb o)
    have := le_of_tendsto_of_tendsto' (A.value.sq.integral_mul (V := fun z => 1/‖z-y‖^2) (by fun_prop)) (A.gradSq.integral.const_mul 4) fun n => hardy (A.test n) y
    --> this : ∫ (x : Space), 1 / ‖x - y‖ ^ 2 * orb o x ^ 2 ≤ 4 * ∫ (x : Space), gradSq (orb o) x
    rw [orb_kin h T] at this; /-> this : ∫ (x : Space), 1 / ‖x - y‖ ^ 2 * orb o x ^ 2 ≤ 4 * uK o -/ linarith
end
end

-- Module Up2
section
open QM Numerics Finset
lemma ll2 {f g : Space → ℝ} (F : ℝ × ℝ → ℝ) (h : ContDiff ℝ 1 F) (a : LocallyLipschitz f) (b : LocallyLipschitz g) : LocallyLipschitz fun x => F (f x,g x) := h.locallyLipschitz.comp (a.prodMk b)
lemma ll_ip (k) (m : Fin 3) {f : Space → ℕ → ℝ} (h : ∀ i, LocallyLipschitz fun x => f x i) : LocallyLipschitz fun x : Space => ip k (f x) (x m) := by
  refine (h 0).add ?_
  --> ⊢ LocallyLipschitz fun x => ∑ i ∈ range (sel k 64 116 58), (f x (i + 1) - f x i) * max 0 (min 1 (xi k i (x.ofLp m)))
  induction sel k 64 116 58 with
  --> ⊢ LocallyLipschitz fun x => ∑ i ∈ range 0, (f x (i + 1) - f x i) * max 0 (min 1 (xi k i (x.ofLp m)))
  | zero => simpa using LocallyLipschitz.const (0:ℝ)
  | succ n ih =>
    --> n : ℕ
    --> ih : LocallyLipschitz fun x => ∑ i ∈ range n, (f x (i + 1) - f x i) * max 0 (min 1 (xi k i (x.ofLp m)))
    --> ⊢ LocallyLipschitz fun x => ∑ i ∈ range (n + 1), (f x (i + 1) - f x i) * max 0 (min 1 (xi k i (x.ofLp m)))
    simp only [sum_range_succ]
    --> ⊢ LocallyLipschitz fun x => ∑ x_1 ∈ range n, (f x (x_1 + 1) - f x x_1) * max 0 (min 1 (xi k x_1 (x.ofLp m))) + (f x (n + 1) - f x n) * max 0 (min 1 (xi k n (x.ofLp m)))
    have : ContDiff ℝ 1 fun x : Space => xi k n (x m) := by unfold xi; /-> ⊢ ContDiff ℝ 1 fun x => (x.ofLp m - uT k n) / uh k n -/ fun_prop
    exact ih.add (ll2 (fun p => p.1*p.2) (by fun_prop) ((h _).sub (h _)) ((this.locallyLipschitz.const_min 1).const_max 0))
lemma ll_lip {f : Space → ℝ} (h : LocallyLipschitz f) (z : ∀ x, f x ≠ 0 → ‖x‖ ≤ 5.5) : ∃ K, LipschitzWith K f := by
  have c := isCompact_closedBall (0:Space) 7
  --> c : IsCompact (Metric.closedBall 0 7)
  obtain ⟨K,k⟩ := h.locallyLipschitzOn.exists_lipschitzOnWith_of_compact c
  --> K : NNReal;  k : LipschitzOnWith K f (Metric.closedBall 0 7)
  obtain ⟨C,b⟩ := c.exists_bound_of_continuousOn h.continuous.continuousOn
  --> C : ℝ;  b : ∀ x ∈ Metric.closedBall 0 7, ‖f x‖ ≤ C
  refine ⟨_,LipschitzWith.of_dist_le' (K := K+|C|) fun x y => ?_⟩
  --> x y : Space  ⊢ dist (f x) (f y) ≤ (↑K + |C|) * dist x y
  wlog o : ‖x‖ ≤ ‖y‖ generalizing x y
  --> this : ∀ (x y : Space), ‖x‖ ≤ ‖y‖ → dist (f x) (f y) ≤ (↑K + |C|) * dist x y;  o : ¬‖x‖ ≤ ‖y‖
  · rw [dist_comm,dist_comm x]; /-> ⊢ dist (f y) (f x) ≤ (↑K + |C|) * dist y x -/ exact this y x (by linarith)
  --> o : ‖x‖ ≤ ‖y‖
  by_cases hy : ‖y‖ ≤ 7
  --> hy : ‖y‖ ≤ 7
  · refine (k.dist_le_mul x (by simpa using o.trans hy) y (by simpa using hy)).trans ?_
    --> ⊢ ↑K * dist x y ≤ (↑K + |C|) * dist x y
    gcongr; /-> ⊢ ↑K ≤ ↑K + |C| -/ simp
  --> hy : ¬‖y‖ ≤ 7
  rw [show f y=0 from by_contra fun n => by linarith [z y n],dist_zero_right]
  --> ⊢ ‖f x‖ ≤ (↑K + |C|) * dist x y
  by_cases e : f x=0
  --> e : f x = 0
  · rw [e,norm_zero]; /-> ⊢ 0 ≤ (↑K + |C|) * dist x y -/ positivity
  --> e : ¬f x = 0
  have := z x e
  --> this : ‖x‖ ≤ 5.5
  have d : 1 ≤ dist x y := by rw [dist_comm,dist_eq_norm]; /-> ⊢ 1 ≤ ‖y - x‖ -/ linarith [norm_sub_norm_le y x]
  nlinarith [b x (by simp; linarith),le_abs_self C,abs_nonneg C,K.coe_nonneg]
lemma bas_trial (h : Up.Facts) (o) (ho : o<3) : Trial (bas o) := by
  have : LocallyLipschitz (bas o) := ll_ip 0 0 fun i => ll_ip 1 1 fun j => ll_ip 2 2 fun l => .const _
  exact ⟨fun n => ll_lip (ll2 (fun p => (1+p.1)^n*p.2) (by fun_prop) lipschitzWith_one_norm.locallyLipschitz this) fun x hx => reg_norm (bas_supp h ho (right_ne_zero_of_mul hx)).1⟩
lemma orbs (h : Up.Facts) : Orbitals 3 orb := by
  refine orbitals_of_gramSchmidt (U:=uU) (bas_trial h) uS uI uW ?_ ?_ ?_ h.2.2.2.2.2.1
  --> ⊢ ∀ p < 3, ∀ q < 3, ∫ (y : Space), bas p y * bas q y = uS p q
  · intro p hp q hq
    --> p : ℕ;  hp : p < 3;  q : ℕ;  hq : q < 3
    have := bas_trial h p hp; have := bas_trial h q hq
    --> this✝ : Trial (bas p);  this : Trial (bas q)
    rw [gridAll h.1 (by fun_prop) (fun x hx => by_contra fun n => hx (bas_supp h hp (left_ne_zero_of_mul n)).2)]
    --> ⊢ ∑ i ∈ range 64, ∑ j ∈ range 116, ∑ l ∈ range 58, ∫ (x : Space) in bx uT i j l, bas p x * bas q x = uS p q
    exact seqq fun i hi => seqq fun j hj => seqq fun l hl => mom h.1 hi hj hl 3 _ _ fun x hx => by simp [Fin.prod_univ_three,fun o => bas_rep h.1 o i hi j hj l hl x hx]
  --> ⊢ ∀ j < 3, ∀ i ≤ j, uW i j = ∑ p ∈ range 3, uI j p * ∑ q ∈ range 3, uS p q * uI i q - ∑ k ∈ range i, uW k j * uW k i / uW k k
  · intro j _ i _; /-> j : ℕ;  a✝¹ : j < 3;  i : ℕ;  a✝ : i ≤ j -/ rw [uW]
  --> ⊢ ∀ (i p : ℕ), uU i p = (uI i p - ∑ k ∈ range i, uW k i / √(uW k k) * uU k p) / √(uW i i)
  · intro i p; /-> i p : ℕ -/ rw [uU]
lemma repul (h : Up.Facts) (p o) (hp : p<3) (ho : o<3) : ∫ y, ∫ z, (orb p*orb p) y*(orb o*orb o) z/‖y-z‖ ≤
    ∑ t ∈ range 14, uw t*(∑ i ∈ range 64, ∑ j ∈ range 116, ∑ l ∈ range 58, gp o t i j l*um p 3 i j l)+0.003*uK o := by
  have P := (orbs h).trial p hp; have O := (orbs h).trial o ho
  --> P : Trial (orb p);  O : Trial (orb o)
  have e y : ∫ z, (orb p*orb p) y*(orb o*orb o) z/‖y-z‖ = (∫ z, 1/‖z-y‖*orb o z^2)*orb p y^2 := by
    rw [← integral_mul_const]; congr 1; ext z; rw [norm_sub_rev]; simp only [Pi.mul_apply]; /-> z : Space  ⊢ orb p y * orb p y * (orb o z * orb o z) / ‖z - y‖ = 1 / ‖z - y‖ * orb o z ^ 2 * orb p y ^ 2 -/ ring
  have I : Integrable fun y => (∫ z, 1/‖z-y‖*orb o z^2)*orb p y^2 := by
    have W : Weight fun x : Space => 1/‖x-0‖ := by fun_prop
    have a : Rapid fun x => orb p x*orb p x := by fun_prop
    have b : Rapid fun x => orb o x*orb o x := by fun_prop
    have := Integrable.integral_prod_left (μ:=volume) (ν:=volume) ((W.comp Onto.fst_sub_snd).mul_rapid (a.tensor b)).integrable
    --> this : Integrable (fun x => ∫ (y : Space), 1 / ‖(x, y).1 - (x, y).2 - 0‖ * (orb p (x, y).1 * orb p (x, y).1 * (orb o (x, y).2 * orb o (x, y).2))) volume
    simp only [← e]
    --> ⊢ Integrable (fun y => ∫ (z : Space), (orb p * orb p) y * (orb o * orb o) z / ‖y - z‖) volume
    simpa [div_eq_inv_mul] using this
  have := cellmax h P (f := fun y => (∫ z, 1/‖z-y‖*orb o z^2)-0.003*uK o) (c := fun i j l => ∑ t ∈ range 14, uw t*gp o t i j l)
    (by simp only [sub_mul]; exact I.sub (by fun_prop)) (fun i j l y hy n => by linarith [potl h O hy (orb_supp h n).1])
  --> this : ∫ (x : Space), ((∫ (z : Space), 1 / ‖z - x‖ * orb o z ^ 2) - 3e-3 * uK o) * orb p x ^ 2 ≤ ∑ i ∈ range 64, ∑ j ∈ range 116, ∑ l ∈ range 58, (∑ t ∈ range 14, uw t * gp o t i j l) * um p 3 i j l
  simp only [sub_mul] at this
  --> this : ∫ (x : Space), … * orb p x ^ 2 - 3e-3 * uK o * orb p x ^ 2 ≤ …
  rw [integral_sub I (by fun_prop),integral_const_mul,show ∫ x, orb p x^2=1 by simpa [sq] using (orbs h).overlap p hp p hp,mul_one,sub_le_iff_le_add] at this
  --> this : ∫ (a : Space), (∫ (z : Space), 1 / ‖z - a‖ * orb o z ^ 2) * orb p a ^ 2 ≤ … + 3e-3 * uK o
  simp only [e]
  --> ⊢ ∫ (y : Space), (∫ (z : Space), 1 / ‖z - y‖ * orb o z ^ 2) * orb p y ^ 2 ≤ …
  refine this.trans (le_of_eq ?_)
  --> ⊢ ∑ i ∈ range 64, ∑ j ∈ range 116, ∑ l ∈ range 58, (∑ t ∈ range 14, uw t * gp o t i j l) * um p 3 i j l + 3e-3 * uK o = …
  simp only [sum_mul,mul_sum,mul_assoc,sum_comm (s:=range 14) (t:=range 64),sum_comm (s:=range 14) (t:=range 116),sum_comm (s:=range 14) (t:=range 58)]
lemma upper (h : Up.Facts) : Regular ((molecule 6 3 nuclei).confine region) ∧ quantity ≤
    enn+2*∑ o ∈ range 3, (uK o/2-∑ a ∈ range 4, nZ a*uat o a)+∑ o ∈ range 3, (∑ t ∈ range 14, uw t*uJ o t+0.015*uK o) := by
  have O := orbs h
  --> O : Orbitals 3 orb
  obtain ⟨T,P,N⟩ := occupy_spec (N:=6) O O rfl
  --> T : Trial (occupy 6 3 orb orb);  P : Pauli 3 (occupy 6 3 orb orb)
  --> N : ∫ (x : Config 6), occupy 6 3 orb orb x ^ 2 = 1
  have A := admits_confined (region:=region) T P (fun x hx i => by
    --> x : Config 6;  hx : occupy 6 3 orb orb x ≠ 0;  i : Fin 6  ⊢ x i ∈ region
    by_contra n
    --> n : x i ∉ region  ⊢ False
    have z o : orb o (x i)=0 := by_contra fun m => n (orb_supp h m).1
    apply hx
    --> ⊢ occupy 6 3 orb orb x = 0
    rw [occupy,slater,Matrix.det_eq_zero_of_row_eq_zero i,zero_div]
    --> ⊢ ∀ (j : Fin 6), Matrix.of (fun i k => sameSpin 3 i k * (if ↑k < 3 then orb ↑k else orb (↑k - 3)) (x i)) i j = 0
    intro j; /-> j : Fin 6 -/ simp [ite_apply,z])
  --> A : Admits (fun φ => Pauli 3 φ ∧ ∀ (x : Config 6), φ x ≠ 0 → ∀ (i : Fin 6), x i ∈ region) (occupy 6 3 orb orb)
  have R : Regular ((molecule 6 3 nuclei).confine region) := (regular_molecule 6 3 nuclei).restrict A (by rw [N]; simp) (fun t f g _ _ a b x hx => by
    --> t : ℝ;  f g : Config 6 → ℝ;  x✝¹ : Test f;  x✝ : Test g
    --> a : ∀ (x : Fin 6 → Space), f x ≠ 0 → ∀ (i : Fin 6), x i ∈ region
    --> b : ∀ (x : Fin 6 → Space), g x ≠ 0 → ∀ (i : Fin 6), x i ∈ region;  x : Fin 6 → Space
    --> hx : (fun x => t * f x + g x) x ≠ 0  ⊢ ∀ (i : Fin 6), x i ∈ region
    by_cases e : f x=0
    --> e : f x = 0
    · exact b x (by simpa [e] using hx)
    --> e : ¬f x = 0
    · exact a x e)
  refine ⟨R,R.groundEnergy_le A (by rw [N]; simp) ?_⟩
  --> ⊢ ….energy (occupy 6 3 orb orb) ≤ (… + …) * ∫ (x : Config 6), occupy 6 3 orb orb x ^ 2
  rw [N,mul_one]
  --> ⊢ ((molecule 6 3 nuclei).confine region).energy (occupy 6 3 orb orb) ≤ enn + 2 * ∑ o ∈ range 3, (uK o / 2 - ∑ a ∈ range 4, nZ a * uat o a) + ∑ o ∈ range 3, (∑ t ∈ range 14, uw t * uJ o t + 15e-3 * uK o)
  change (molecule 6 3 nuclei).energy _ ≤ _
  --> ⊢ (molecule 6 3 nuclei).energy (occupy 6 3 orb orb) ≤ …
  rw [← form_self,(elements_molecule 6 3 nuclei).single O O rfl,enn_eq]
  simp only [att_eq]
  have a o (ho : o<3) : form₁ (fun y => -∑ a ∈ range 4, nZ a*(1/‖y-nuc a‖)) (orb o) (orb o) ≤ uK o/2-∑ a ∈ range 4, nZ a*uat o a := by
    have T := O.trial o ho
    --> T : Trial (orb o)
    rw [form₁_self (by fun_prop) T,orb_kin h T]
    --> ⊢ uK o / 2 + ∫ (x : Space), (-∑ a ∈ range 4, nZ a * (1 / ‖x - nuc a‖)) * orb o x ^ 2 ≤ …
    simp only [neg_mul,integral_neg,sum_mul,mul_assoc]
    --> ⊢ uK o / 2 + -∫ (a : Space), ∑ x ∈ range 4, nZ x * (1 / ‖a - nuc x‖ * orb o a ^ 2) ≤ …
    rw [integral_finsetSum _ (by intros; /-> a✝ : i✝ ∈ range 4  ⊢ Integrable (fun a => nZ i✝ * (1 / ‖a - nuc i✝‖ * orb o a ^ 2)) volume -/ fun_prop)]
    --> ⊢ uK o / 2 + -∑ i ∈ range 4, ∫ (a : Space), nZ i * (1 / ‖a - nuc i‖ * orb o a ^ 2) ≤ …
    simp only [integral_const_mul]
    --> ⊢ uK o / 2 + -∑ x ∈ range 4, nZ x * ∫ (a : Space), 1 / ‖a - nuc x‖ * orb o a ^ 2 ≤ …
    linarith [sle (n:=4) fun a _ => mul_le_mul_of_nonneg_left (orb_att h T a) (nZ_pos a)]
  have x i j (hi : i<3) (hj : j<3) : 0 ≤ ∫ y, ∫ z, (orb i*orb j) y*(orb j*orb i) z/‖y-z‖ := by
    have := O.trial i hi; have := O.trial j hj
    --> this✝ : Trial (orb i);  this : Trial (orb j)
    rw [mul_comm (orb j)]
    --> ⊢ 0 ≤ ∫ (y : Space) (z : Space), (orb i * orb j) y * (orb i * orb j) z / ‖y - z‖
    simpa using coulomb_tangent_le (f := fun y => orb i y*orb j y) (by fun_prop) Rapid.zero
  have b o (ho : o<3) := sle (n:=3) fun p hp => mul_le_mul_of_nonneg_left (repul h p o hp ho) (show 0 ≤ 2-uI p o by unfold uI; /-> ⊢ 0 ≤ 2 - ↑(if p = o then 1 else 0) -/ split_ifs <;> norm_num)
  --> b : ∀ o < 3, ∑ i ∈ range 3, (2 - uI i o) * ∫ (y : Space) (z : Space), (orb i * orb i) y * (orb o * orb o) z / ‖y - z‖ ≤ ∑ i ∈ range 3, (2 - uI i o) * (∑ t ∈ range 14, uw t * ∑ i_1 ∈ range 64, ∑ j ∈ range 116, ∑ l ∈ range 58, gp o t i_1 j l * um i 3 i_1 j l + 3e-3 * uK o)
  --> ⊢ (long)
  have e o : ∑ t ∈ range 14, uw t*uJ o t = ∑ p ∈ range 3, (2-uI p o)*∑ t ∈ range 14, uw t*(∑ i ∈ range 64, ∑ j ∈ range 116, ∑ l ∈ range 58, gp o t i j l*um p 3 i j l) := by
    simp only [uJ,mul_sum (range 3),mul_sum (range 14)]
    --> ⊢ ∑ x ∈ range 14, ∑ i ∈ range 3, uw x * ((2 - uI i o) * ∑ x_1 ∈ range 64, ∑ x_2 ∈ range 116, ∑ x_3 ∈ range 58, (∑ x_4 ∈ range 64, uE x 0 x_1 x_4 * ∑ x_5 ∈ range 116, uE x 1 x_2 x_5 * ∑ c ∈ range 58, uE x 2 x_3 c * um o 3 x_4 x_5 c) * um i 3 x_1 x_2 x_3) = ∑ x ∈ range 3, ∑ i ∈ range 14, (2 - uI x o) * (uw i * ∑ i_1 ∈ range 64, ∑ j ∈ range 116, ∑ l ∈ range 58, gp o i i_1 j l * um x 3 i_1 j l)
    rw [sum_comm]; /-> ⊢ ∑ y ∈ range 3, ∑ x ∈ range 14, uw x * ((2 - uI y o) * ∑ x_1 ∈ range 64, ∑ x_2 ∈ range 116, ∑ x_3 ∈ range 58, … * um y 3 x_1 x_2 x_3) = … -/ exact seqq fun _ _ => seqq fun _ _ => mul_left_comm _ _ _
  have a := sle a; have b := sle b
  --> a : ∑ i ∈ range 3, form₁ … (orb i) (orb i) ≤ ∑ i ∈ range 3, (uK i / 2 - ∑ a ∈ range 4, nZ a * uat i a)
  --> b : ∑ i ∈ range 3, ∑ i_1 ∈ range 3, (2 - uI i_1 i) * ∫ (y : Space) (z : Space), (orb i_1 * orb i_1) y * (orb i * orb i) z / ‖y - z‖ ≤ ∑ i ∈ range 3, ∑ i_1 ∈ range 3, (2 - uI i_1 i) * (∑ t ∈ range 14, uw t * ∑ i_2 ∈ range 64, ∑ j ∈ range 116, ∑ l ∈ range 58, gp i t i_2 j l * um i_1 3 i_2 j l + 3e-3 * uK i)
  --> ⊢ (long)
  simp only [e,s3,uI,Nat.reduceEqDiff,OfNat.ofNat_ne_zero,OfNat.zero_ne_ofNat,zero_ne_one,one_ne_zero,↓reduceIte,Nat.cast_one,Nat.cast_zero] at a b ⊢
  --> a : form₁ … (orb 0) (orb 0) + form₁ (fun y => -∑ a ∈ range 4, nZ a * (1 / ‖y - nuc a‖)) (orb 1) (orb 1) + form₁ (fun y => -∑ a ∈ range 4, nZ a * (1 / ‖y - nuc a‖)) (orb 2) (orb 2) ≤ uK 0 / 2 - ∑ a ∈ range 4, nZ a * uat 0 a + (uK 1 / 2 - ∑ a ∈ range 4, nZ a * uat 1 a) + (uK 2 / 2 - ∑ a ∈ range 4, nZ a * uat 2 a)
  --> ⊢ (long)
  have z : 0<3 := by omega
  have u : 1<3 := by omega
  have v : 2<3 := by omega
  linarith [x 0 1 z u,x 1 0 u z,x 0 2 z v,x 2 0 v z,x 1 2 u v,x 2 1 v u]
end

-- Module Face
section
open QM Numerics Finset
noncomputable section
variable {ca cb : Fin 3 → ℝ} {uu : Space → ℝ}
def face (a b : Fin 3 → ℝ) (k : Fin 3) (u : Space → ℝ) (t : ℝ) := ∫ y in Set.Icc (a ∘ k.succAbove) (b ∘ k.succAbove), u (WithLp.toLp 2 (k.insertNth t y))
lemma ftc (h : ∀ k, ca k<cb k) (T : ContDiff ℝ (⊤:ℕ∞) uu) (k) : ∫ x in cuboid ca cb, pd (QM.unit k) uu x = face ca cb k uu (cb k)-face ca cb k uu (ca k) := by
  let L := (EuclideanSpace.equiv (Fin 3) ℝ).symm.toContinuousLinearMap
  have e (x) : ∑ i : Fin 3, (if i=k then (fderiv ℝ uu (L x)).comp L else 0) (Pi.single i 1) = pd (QM.unit k) uu (L x) := by
    rw [sum_eq_single k (by intro b _ n; simp [n]) (by simp),if_pos rfl]; /-> ⊢ (fderiv ℝ uu (L x) ∘SL L) (Pi.single k 1) = pd (unit k) uu (L x) -/ rfl
  have := integral_divergence_of_hasFDerivAt_off_countable' ca cb (fun k => (h k).le) (fun i => if i=k then uu ∘ L else 0) (fun i x => if i=k then (fderiv ℝ uu (L x)).comp L else 0) ∅ (by simp)
    (fun i => by split_ifs; /-> i : Fin (2 + 1);  h✝ : i = k  ⊢ ContinuousOn (uu ∘ ⇑L) (Set.Icc ca cb) -/ exacts [(T.continuous.comp L.continuous).continuousOn,continuousOn_const])
    (fun x _ i => by split_ifs; /-> x : Fin (2 + 1) → ℝ;  x✝ : x ∈ (Set.univ.pi fun i => Set.Ioo (ca i) (cb i)) \ ∅;  i : Fin (2 + 1);  h✝ : i = k  ⊢ HasFDerivAt (uu ∘ ⇑L) (fderiv ℝ uu (L x) ∘SL L) x -/ exacts [(T.differentiable (by simp) _).hasFDerivAt.comp x L.hasFDerivAt,hasFDerivAt_const _ _])
    (by simp only [e]; /-> ⊢ IntegrableOn (fun x => pd (unit k) uu (L x)) (Set.Icc ca cb) volume -/ exact (((T.continuous_fderiv (by simp)).clm_apply continuous_const).comp L.continuous).integrableOn_Icc)
  --> this : ∫ (x : Fin (2 + 1) → ℝ) in Set.Icc ca cb, ∑ i, (if i = k then fderiv ℝ uu (L x) ∘SL L else 0) (Pi.single i 1) = ∑ i, ((∫ (x : Fin 2 → ℝ) in Set.Icc (ca ∘ i.succAbove) (cb ∘ i.succAbove), (if i = k then uu ∘ ⇑L else 0) (i.insertNth (cb i) x)) - ∫ (x : Fin 2 → ℝ) in Set.Icc (ca ∘ i.succAbove) (cb ∘ i.succAbove), (if i = k then uu ∘ ⇑L else 0) (i.insertNth (ca i) x))
  simp only [e] at this
  --> this : ∫ (x : Fin (2 + 1) → ℝ) in Set.Icc ca cb, pd (unit k) uu (L x) = …
  rw [sum_eq_single k (by intro b _ n; simp [n]) (by simp),if_pos rfl] at this
  --> this : … = (∫ (x : Fin 2 → ℝ) in Set.Icc (ca ∘ k.succAbove) (cb ∘ k.succAbove), (uu ∘ ⇑L) (k.insertNth (cb k) x)) - ∫ (x : Fin 2 → ℝ) in Set.Icc (ca ∘ k.succAbove) (cb ∘ k.succAbove), (uu ∘ ⇑L) (k.insertNth (ca k) x)
  refine Eq.trans ?_ this
  --> ⊢ … = ∫ (x : Fin (2 + 1) → ℝ) in Set.Icc ca cb, pd (unit k) uu (L x)
  rw [← (PiLp.volume_preserving_toLp (Fin 3)).setIntegral_preimage_emb (MeasurableEquiv.toLp 2 _).measurableEmbedding]
  --> ⊢ ∫ (x : Fin 3 → ℝ) in WithLp.toLp 2 ⁻¹' cuboid ca cb, pd (unit k) uu (WithLp.toLp 2 x) ∂volume = …
  rw [show WithLp.toLp 2 ⁻¹' cuboid ca cb = Set.univ.pi fun k => Set.Ico (ca k) (cb k) by ext; /-> x✝ : (i : Fin 3) → (fun x => ℝ) i  ⊢ x✝ ∈ WithLp.toLp 2 ⁻¹' cuboid ca cb ↔ x✝ ∈ Set.univ.pi fun k => Set.Ico (ca k) (cb k) -/ simp [cuboid]]
  --> ⊢ ∫ (x : Fin 3 → ℝ) in Set.univ.pi fun k => Set.Ico (ca k) (cb k), pd (unit k) uu (WithLp.toLp 2 x) ∂volume = …
  exact setIntegral_congr_set Measure.univ_pi_Ico_ae_eq_Icc
def vl (a b : Fin 3 → ℝ) := ∏ k, (b k-a k)
lemma vl_pos (h : ∀ k, ca k<cb k) : 0<vl ca cb := prod_pos fun k _ => sub_pos.2 (h k)
lemma cin {f : Space → ℝ} (h : Continuous f) : Integrable f (volume.restrict (cuboid ca cb)) := by
  refine (h.continuousOn.integrableOn_compact ((isCompact_Icc (a:=ca) (b:=cb)).image (PiLp.continuous_toLp 2 _))).mono_set ?_
  exact fun x hx => ⟨x.ofLp,⟨fun k => (hx k).1,fun k => (hx k).2.le⟩,rfl⟩
macro "ci" : tactic => `(tactic| (apply cin; fun_prop))
lemma cmom (h : ∀ k, ca k<cb k) (k) (n : ℕ) : ∫ x in cuboid ca cb, (x k-ca k)^n = vl ca cb*((cb k-ca k)^n/(n+1)) := by
  have := integral_cuboid_prod (a:=ca) (b:=cb) (fun m t => if m=k then (t-ca m)^n else 1)
  --> this : (∫ (x : Space) in cuboid ca cb, ∏ k_1, if k_1 = k then (x.ofLp k_1 - ca k_1) ^ n else 1) = ∏ k_1, ∫ (t : ℝ) in Set.Ico (ca k_1) (cb k_1), if k_1 = k then (t - ca k_1) ^ n else 1
  simp only [prod_ite_eq',mem_univ,if_true] at this
  --> this : ∫ (x : Space) in cuboid ca cb, (x.ofLp k - ca k) ^ n = …
  rw [this,prod_congr rfl (g := fun m => (cb m-ca m)*if m=k then (cb m-ca m)^n/(n+1) else 1),prod_mul_distrib]
  --> ⊢ ((∏ x, (cb x - ca x)) * ∏ x, if x = k then (cb x - ca x) ^ n / (↑n + 1) else 1) = …
  · simp [vl]
  --> ⊢ ∀ x ∈ univ, (∫ (t : ℝ) in Set.Ico (ca x) (cb x), if x = k then (t - ca x) ^ n else 1) = (cb x - ca x) * if x = k then (cb x - ca x) ^ n / (↑n + 1) else 1
  intro m _
  --> m : Fin 3;  a✝ : m ∈ univ
  --> ⊢ (∫ (t : ℝ) in Set.Ico (ca m) (cb m), if m = k then (t - ca m) ^ n else 1) = (cb m - ca m) * if m = k then (cb m - ca m) ^ n / (↑n + 1) else 1
  rw [integral_Ico_eq_integral_Ioc,← intervalIntegral.integral_of_le (h m).le]
  --> ⊢ (∫ (x : ℝ) in ca m..cb m, if m = k then (x - ca m) ^ n else 1) = …
  split_ifs
  --> h✝ : m = k
  --> ⊢ ∫ (x : ℝ) in ca m..cb m, (x - ca m) ^ n = (cb m - ca m) * ((cb m - ca m) ^ n / (↑n + 1))
  · rw [intervalIntegral.integral_comp_sub_right (fun x => x^n)]; simp; /-> ⊢ (cb m - ca m) ^ (n + 1) / (↑n + 1) = (cb m - ca m) * ((cb m - ca m) ^ n / (↑n + 1)) -/ ring
  --> h✝ : ¬m = k  ⊢ ∫ (x : ℝ) in ca m..cb m, 1 = (cb m - ca m) * 1
  · simp
lemma ccon (h : ∀ k, ca k<cb k) (c : ℝ) : ∫ _ in cuboid ca cb, c = c*vl ca cb := by
  have := cmom h 0 0
  simp at this; simp [this,mul_comm]
def av (a b : Fin 3 → ℝ) (u : Space → ℝ) := (∫ x in cuboid a b, u x)/vl a b
lemma av_eq (h : ∀ k, ca k<cb k) (u : Space → ℝ) : ∫ x in cuboid ca cb, u x = av ca cb u*vl ca cb := (div_mul_cancel₀ _ (vl_pos h).ne').symm
def fav (a b : Fin 3 → ℝ) (k : Fin 3) (u : Space → ℝ) (t : ℝ) := face a b k u t/∏ m, ((b ∘ k.succAbove) m-(a ∘ k.succAbove) m)
lemma fav_congr {a b k t s} (h : ca ∘ Fin.succAbove k=a ∘ k.succAbove) (g : cb ∘ k.succAbove=b ∘ k.succAbove) (e : t=s) : fav ca cb k uu t=fav a b k uu s := by
  unfold fav face; /-> ⊢ (∫ (y : Fin 2 → ℝ) in Set.Icc (ca ∘ k.succAbove) (cb ∘ k.succAbove), uu (WithLp.toLp 2 (k.insertNth t y))) / ∏ m, ((cb ∘ k.succAbove) m - (ca ∘ k.succAbove) m) = (∫ (y : Fin 2 → ℝ) in Set.Icc (a ∘ k.succAbove) (b ∘ k.succAbove), uu (WithLp.toLp 2 (k.insertNth s y))) / ∏ m, ((b ∘ k.succAbove) m - (a ∘ k.succAbove) m) -/ rw [h,g,e]
lemma face_le (h : ∀ k, ca k<cb k) (T : Test uu) (k) : 2*vl ca cb/(cb k-ca k)^2*((fav ca cb k uu (cb k)-av ca cb uu)^2+(fav ca cb k uu (ca k)-av ca cb uu)^2) ≤ ∫ x in cuboid ca cb, pd (QM.unit k) uu x^2 := by
  have S := T.smooth
  --> S : ContDiff ℝ (↑⊤) uu
  have C := S.continuous
  --> C : Continuous uu
  have D := S.differentiable (by simp)
  --> D : Differentiable ℝ uu
  have C' : Continuous (pd (QM.unit k) uu) := (S.continuous_fderiv (by simp)).clm_apply continuous_const
  have H := sub_pos.2 (h k); have V := vl_pos h
  --> H : 0 < cb k - ca k;  V : 0 < vl ca cb
  have fe t : face ca cb k uu t=fav ca cb k uu t*(vl ca cb/(cb k-ca k)) := by
    rw [vl,Fin.prod_univ_succAbove _ k,mul_div_cancel_left₀ _ H.ne']
    --> ⊢ face ca cb k uu t = fav ca cb k uu t * ∏ i, (cb (k.succAbove i) - ca (k.succAbove i))
    exact (div_mul_cancel₀ _ (prod_pos fun m _ => sub_pos.2 (h _)).ne').symm
  have a := ftc h S k
  --> a : ∫ (x : Space) in cuboid ca cb, pd (unit k) uu x = face ca cb k uu (cb k) - face ca cb k uu (ca k)
  have b := ftc (uu := fun x => (x k-ca k)*uu x) h (by fun_prop) k
  --> b : ∫ (x : Space) in cuboid ca cb, pd (unit k) (fun x => (x.ofLp k - ca k) * uu x) x = face ca cb k (fun x => (x.ofLp k - ca k) * uu x) (cb k) - face ca cb k (fun x => (x.ofLp k - ca k) * uu x) (ca k)
  have e t : face ca cb k (fun x => (x k-ca k)*uu x) t=(t-ca k)*face ca cb k uu t := by simp [face,integral_const_mul]
  have d x : pd (QM.unit k) (fun x => (x k-ca k)*uu x) x=uu x+(x k-ca k)*pd (QM.unit k) uu x := by
    simp (disch := fun_prop) only [pd_mul,pd_sub,pd_const,pd_coord]; /-> ⊢ ((if True then 1 else 0) - 0) * uu x + … = uu x + (x.ofLp k - ca k) * pd (unit k) uu x -/ simp [QM.unit]
  simp only [d,e,fe] at a b
  --> a : … = fav ca cb k uu (cb k) * (vl ca cb / (cb k - ca k)) - fav ca cb k uu (ca k) * (vl ca cb / (cb k - ca k))
  --> b : ∫ (x : Space) in cuboid ca cb, uu x + (x.ofLp k - ca k) * pd (unit k) uu x = (cb k - ca k) * (fav ca cb k uu (cb k) * (vl ca cb / (cb k - ca k))) - (ca k - ca k) * (fav ca cb k uu (ca k) * (vl ca cb / (cb k - ca k)))
  rw [integral_add (by ci) (by ci),av_eq h uu] at b
  --> b : av ca cb uu * vl ca cb + ∫ (a : Space) in cuboid ca cb, (a.ofLp k - ca k) * pd (unit k) uu a = …
  have b := eq_sub_of_add_eq' b
  --> b : … = … - av ca cb uu * vl ca cb
  have key (p q : ℝ) : ∫ x in cuboid ca cb, (2*p*pd (QM.unit k) uu x+2*q*((x k-ca k)*pd (QM.unit k) uu x)-p^2*(x k-ca k)^0-2*p*q*(x k-ca k)^1-q^2*(x k-ca k)^2) ≤ ∫ x in cuboid ca cb, pd (QM.unit k) uu x^2 :=
    integral_mono (by ci) (by ci) fun x => by dsimp only; /-> p q : ℝ;  x : Space  ⊢ 2 * p * pd (unit k) uu x + 2 * q * ((x.ofLp k - ca k) * pd (unit k) uu x) - p ^ 2 * (x.ofLp k - ca k) ^ 0 - 2 * p * q * (x.ofLp k - ca k) ^ 1 - q ^ 2 * (x.ofLp k - ca k) ^ 2 ≤ pd (unit k) uu x ^ 2 -/ linarith [sq_nonneg (pd (QM.unit k) uu x-p-q*(x k-ca k))]
  generalize fav ca cb k uu (cb k) = F at *
  --> F : ℝ;  a : … = F * (vl ca cb / (cb k - ca k)) - …
  --> b✝ : av ca cb uu * vl ca cb + ∫ (a : Space) in cuboid ca cb, (a.ofLp k - ca k) * pd (unit k) uu a = (cb k - ca k) * (F * (vl ca cb / (cb k - ca k))) - (ca k - ca k) * (fav ca cb k uu (ca k) * (vl ca cb / (cb k - ca k)))
  --> b : … = (cb k - ca k) * (F * (vl ca cb / (cb k - ca k))) - … - av ca cb uu * vl ca cb
  --> ⊢ 2 * vl ca cb / (cb k - ca k) ^ 2 * ((F - av ca cb uu) ^ 2 + …) ≤ …
  generalize fav ca cb k uu (ca k) = G at *
  --> G : ℝ;  a : … = F * (vl ca cb / (cb k - ca k)) - G * (vl ca cb / (cb k - ca k))
  --> b✝ : … = … - (ca k - ca k) * (G * (vl ca cb / (cb k - ca k)))
  --> b : … = … - (ca k - ca k) * (G * (vl ca cb / (cb k - ca k))) - av ca cb uu * vl ca cb
  --> ⊢ 2 * vl ca cb / (cb k - ca k) ^ 2 * ((F - av ca cb uu) ^ 2 + (G - av ca cb uu) ^ 2) ≤ …
  generalize av ca cb uu = A at *
  --> A : ℝ;  b✝ : A * vl ca cb + … = …;  b : … = … - A * vl ca cb
  --> ⊢ 2 * vl ca cb / (cb k - ca k) ^ 2 * ((F - A) ^ 2 + (G - A) ^ 2) ≤ …
  have key := key ((6*A-4*G-2*F)/(cb k-ca k)) (6*(F+G-2*A)/(cb k-ca k)^2)
  --> key : ∫ (x : Space) in cuboid ca cb, 2 * ((6 * A - 4 * G - 2 * F) / (cb k - ca k)) * pd (unit k) uu x + 2 * (6 * (F + G - 2 * A) / (cb k - ca k) ^ 2) * … - ((6 * A - 4 * G - 2 * F) / (cb k - ca k)) ^ 2 * (x.ofLp k - ca k) ^ 0 - 2 * ((6 * A - 4 * G - 2 * F) / (cb k - ca k)) * (6 * (F + G - 2 * A) / (cb k - ca k) ^ 2) * (x.ofLp k - ca k) ^ 1 - (6 * (F + G - 2 * A) / (cb k - ca k) ^ 2) ^ 2 * (x.ofLp k - ca k) ^ 2 ≤ …
  rw [integral_sub (by ci) (by ci),integral_sub (by ci) (by ci),integral_sub (by ci) (by ci),integral_add (by ci) (by ci)] at key
  --> key : ((((∫ (a : Space) in cuboid ca cb, … * pd (unit k) uu a) + ∫ (a : Space) in cuboid ca cb, … * ((a.ofLp k - ca k) * pd (unit k) uu a)) - ∫ (a : Space) in cuboid ca cb, … * (a.ofLp k - ca k) ^ 0) - ∫ (a : Space) in cuboid ca cb, … * (a.ofLp k - ca k) ^ 1) - ∫ (a : Space) in cuboid ca cb, … * (a.ofLp k - ca k) ^ 2 ≤ …
  simp only [integral_const_mul,cmom h,a,b] at key
  --> key : … * (F * (vl ca cb / (cb k - ca k)) - G * (vl ca cb / (cb k - ca k))) + … * ((cb k - ca k) * (F * (vl ca cb / (cb k - ca k))) - (ca k - ca k) * (G * (vl ca cb / (cb k - ca k))) - A * vl ca cb) - … * (vl ca cb * ((cb k - ca k) ^ 0 / (↑0 + 1))) - … * (vl ca cb * ((cb k - ca k) ^ 1 / (↑1 + 1))) - … * (vl ca cb * ((cb k - ca k) ^ 2 / (↑2 + 1))) ≤ …
  refine le_trans ((le_add_of_nonneg_right (show 0 ≤ 2*vl ca cb/(cb k-ca k)^2*(F+G-2*A)^2 by positivity)).trans (le_of_eq ?_)) key
  generalize cb k-ca k = z at H
  --> z : ℝ;  H : 0 < z  ⊢ (long)
  push_cast; field_simp; /-> ⊢ 2 * z * ((F - A) ^ 2 + (G - A) ^ 2 + (F + G - 2 * A) ^ 2) * (0 + 1) * (1 + 1) * (2 + 1) = ((2 * (z * (A * 6 - G * 4 - 2 * F) * (F - G) + (F + G - 2 * A) * 6 * (z * F - G * ca k * (1 - 1) - z * A)) * (0 + 1) - z * (A * 6 - G * 4 - 2 * F) ^ 2) * (1 + 1) - 2 * z * (F + G - 2 * A) * 6 * (A * 6 - G * 4 - 2 * F) * (0 + 1)) * (2 + 1) - z * (F + G - 2 * A) ^ 2 * 6 ^ 2 * (0 + 1) * (1 + 1) -/ ring
lemma var_eq (h : ∀ k, ca k<cb k) (C : Continuous uu) : ∫ x in cuboid ca cb, (uu x-av ca cb uu)^2 = (∫ x in cuboid ca cb, uu x^2)-av ca cb uu^2*vl ca cb := by
  simp only [sub_sq]
  --> ⊢ ∫ (x : Space) in cuboid ca cb, uu x ^ 2 - 2 * uu x * av ca cb uu + av ca cb uu ^ 2 = …
  rw [integral_add (by ci) (by ci),integral_sub (by ci) (by ci),integral_mul_const,integral_const_mul,ccon h,av_eq h uu]; /-> ⊢ (∫ (a : Space) in cuboid ca cb, uu a ^ 2) - 2 * (av ca cb uu * vl ca cb) * av ca cb uu + av ca cb uu ^ 2 * vl ca cb = … -/ ring
lemma poinc (h : ∀ k, ca k<cb k) (T : Test uu) {c : ℝ} (H : ∀ k, 1 ≤ c*(Real.pi/(cb k-ca k))^2) : ∫ x in cuboid ca cb, (uu x-av ca cb uu)^2 ≤ c*∫ x in cuboid ca cb, gradSq uu x := by
  have p : 0<c := by by_contra n; /-> n : ¬0 < c  ⊢ False -/ nlinarith [H 0,sq_nonneg (Real.pi/(cb 0-ca 0))]
  have := (expands_cosine_box h T).le (E:=c⁻¹) {0} (fun m hm => by
    --> m : Fin 3 → ℕ;  hm : m ∉ {0}  ⊢ c⁻¹ ≤ ∑ k, (↑(m k) * Real.pi / (cb k - ca k)) ^ 2
    obtain ⟨k,hk⟩ := Function.ne_iff.1 (notMem_singleton.1 hm)
    --> k : Fin 3;  hk : m k ≠ 0 k
    refine le_trans ?_ (single_le_sum (fun _ _ => sq_nonneg _) (mem_univ k))
    --> ⊢ c⁻¹ ≤ (↑(m k) * Real.pi / (cb k - ca k)) ^ 2
    rw [inv_le_iff_one_le_mul₀' p]
    --> ⊢ 1 ≤ c * (↑(m k) * Real.pi / (cb k - ca k)) ^ 2
    refine (H k).trans ?_
    --> ⊢ c * (Real.pi / (cb k - ca k)) ^ 2 ≤ c * (↑(m k) * Real.pi / (cb k - ca k)) ^ 2
    have := sub_pos.2 (h k)
    --> this : 0 < cb k - ca k
    gcongr
    --> ⊢ Real.pi ≤ ↑(m k) * Real.pi
    exact le_mul_of_one_le_left Real.pi_pos.le (Nat.one_le_cast.2 (Nat.pos_of_ne_zero hk)))
  --> this : (c⁻¹ * ∫ (x : Space) in cuboid ca cb, uu x ^ 2) - ∑ m ∈ {0}, (c⁻¹ - ∑ k, (↑(m k) * Real.pi / (cb k - ca k)) ^ 2) * (∫ (x : Space) in cuboid ca cb, (∏ k, cosineMode (ca k) (cb k) (m k) (x.ofLp k)) * uu x) ^ 2 ≤ ∫ (x : Space) in cuboid ca cb, gradSq uu x
  have e : (∫ x in cuboid ca cb, (∏ k, cosineMode (ca k) (cb k) 0 (x k))*uu x)^2=av ca cb uu^2*vl ca cb := by
    simp only [cosineMode,if_true,Nat.cast_zero,zero_mul,Real.cos_zero,mul_one,integral_const_mul,one_div,prod_inv_distrib]
    --> ⊢ ((∏ x, √(cb x - ca x))⁻¹ * ∫ (a : Space) in cuboid ca cb, uu a) ^ 2 = av ca cb uu ^ 2 * vl ca cb
    rw [av_eq h uu,mul_pow,inv_pow,← prod_pow]
    --> ⊢ (∏ x, √(cb x - ca x) ^ 2)⁻¹ * (av ca cb uu * vl ca cb) ^ 2 = av ca cb uu ^ 2 * vl ca cb
    simp only [fun k => Real.sq_sqrt (sub_pos.2 (h k)).le]
    --> ⊢ (∏ x, (cb x - ca x))⁻¹ * (av ca cb uu * vl ca cb) ^ 2 = av ca cb uu ^ 2 * vl ca cb
    rw [← vl]; /-> ⊢ (vl ca cb)⁻¹ * (av ca cb uu * vl ca cb) ^ 2 = av ca cb uu ^ 2 * vl ca cb -/ field_simp
  simp only [sum_singleton,Pi.zero_apply,e] at this
  --> this : … - (c⁻¹ - ∑ x, (↑0 * Real.pi / (cb x - ca x)) ^ 2) * (av ca cb uu ^ 2 * vl ca cb) ≤ …
  rw [var_eq h T.smooth.continuous,← inv_mul_le_iff₀ p,mul_sub]; /-> ⊢ (c⁻¹ * ∫ (x : Space) in cuboid ca cb, uu x ^ 2) - c⁻¹ * (av ca cb uu ^ 2 * vl ca cb) ≤ … -/ simpa using this
lemma boys_tan (x y : ℝ) : boys 0 y-(x-y)*boys 1 y ≤ boys 0 x := by
  unfold boys
  rw [← intervalIntegral.integral_const_mul,← intervalIntegral.integral_sub]
  apply intervalIntegral.integral_mono_on zero_le_one
  any_goals (apply Continuous.intervalIntegrable; fun_prop)
  intro t _
  have := mul_le_mul_of_nonneg_right (Real.add_one_le_exp ((y-x)*t^2)) (Real.exp_pos (-y*t^2)).le
  rw [← Real.exp_add] at this
  ring_nf at this ⊢; linarith
end
end

-- Module Cell
def Cell.Facts : Prop :=
  (∀ «k» : ℕ, «k» < (3 : ℕ) → (∀ «i» : ℕ, «i» < (Numerics.«sel» «k» (38 : ℕ) (112 : ℕ) (32 : ℕ)) → ((Numerics.«lT» «k» «i») < (Numerics.«lT» «k» («i» + (1 : ℕ)))))) ∧
  (∀ «k» : ℕ, «k» < (3 : ℕ) → (((Numerics.«lT» «k» (0 : ℕ)) < (-(Numerics.«axs» «k»))) ∧ ((Numerics.«axs» … (the rest restates the numerics in Lean)
section
open QM Numerics Finset
noncomputable section
def ph (n : ℕ) (x : Space) := ∑ a ∈ range 6, lq a*softCoulomb (cmu n a) ‖x-nuc (a%3)‖-1/√(2*Real.pi*wid n)
def Ph (x : Space) := ⨆ n, ph n x
lemma wid_ge (n) : 0.001 ≤ wid n := le_mul_of_one_le_right (by norm_num) (one_le_pow₀ (by norm_num))
lemma ph_bd (h : Cell.Facts) : ∃ C, ∀ n x, |ph n x| ≤ C := by
  refine ⟨∑ a ∈ range 6, |lq a| *(2*(1/√0.001)/√Real.pi)+1/√(2*Real.pi*0.001),fun n x => (abs_sub _ _).trans (add_le_add ((abs_sum_le_sum_abs _ _).trans (sle fun a ha => ?_)) ?_)⟩
  --> n : ℕ;  x : Space;  a : ℕ;  ha : a < 6
  --> ⊢ |lq a * softCoulomb (cmu n a) ‖x - nuc (a % 3)‖| ≤ |lq a| * (2 * (1 / √1e-3) / √Real.pi)
  · rw [abs_mul,cmu]; gcongr
    --> ⊢ |softCoulomb (1 / √(wid n + lv a)) ‖x - nuc (a % 3)‖| ≤ 2 * (1 / √1e-3) / √Real.pi
    refine (abs_softCoulomb_le (by positivity) _).trans ?_
    --> ⊢ 2 * (1 / √(wid n + lv a)) / √Real.pi ≤ 2 * (1 / √1e-3) / √Real.pi
    gcongr; /-> ⊢ 1e-3 ≤ wid n + lv a -/ linarith [wid_ge n,(h.2.2.2.1 a ha).2]
  --> n : ℕ;  x : Space  ⊢ |1 / √(2 * Real.pi * wid n)| ≤ 1 / √(2 * Real.pi * 1e-3)
  · rw [abs_of_nonneg (by positivity)]; gcongr; /-> ⊢ 1e-3 ≤ wid n -/ exact wid_ge n
lemma ph_le (h : Cell.Facts) (n x) : ph n x ≤ Ph x := by
  obtain ⟨C,c⟩ := ph_bd h
  --> C : ℝ;  c : ∀ (n : ℕ) (x : Space), |ph n x| ≤ C
  exact le_ciSup (f := fun n => ph n x) ⟨C,Set.forall_mem_range.2 fun n => (abs_le.1 (c n x)).2⟩ n
lemma Ph_slow (h : Cell.Facts) : Slow Ph := by
  obtain ⟨C,c⟩ := ph_bd h
  --> C : ℝ;  c : ∀ (n : ℕ) (x : Space), |ph n x| ≤ C
  refine .of_bounded (Measurable.iSup fun n => Continuous.measurable ?_) C fun x => abs_le.2 ⟨(abs_le.1 (c 0 x)).1.trans (ph_le h 0 x),ciSup_le fun n => (abs_le.1 (c n x)).2⟩
  --> n : ℕ  ⊢ Continuous (ph n)
  unfold ph softCoulomb; /-> ⊢ Continuous fun x => ∑ a ∈ range 6, lq a * (2 / √Real.pi * ∫ (t : ℝ) in 0..cmu n a, Real.exp (-t ^ 2 * ‖x - nuc (a % 3)‖ ^ 2)) - 1 / √(2 * Real.pi * wid n) -/ fun_prop
def WW (x : Space) := lE-Ph x+∑ a ∈ range 4, nZ a*(1/‖x-nuc a‖-lDL a*(1/‖x-nuc a‖^2))
lemma WW_w (h : Cell.Facts) : Weight WW := by have := Ph_slow h; unfold WW; /-> this : Slow Ph  ⊢ Weight fun x => lE - Ph x + ∑ a ∈ range 4, nZ a * (1 / ‖x - nuc a‖ - lDL a * (1 / ‖x - nuc a‖ ^ 2)) -/ fun_prop
lemma cap {r l d : ℝ} (p : 0<d) (q : 0 ≤ r) (h : l ≤ r) : 1/r-d*(1/r^2) ≤ 1/max l (4*d) := by
  rcases le_total l (4*d) with a | a
  --> a : l ≤ 4 * d
  · rw [max_eq_right a]
    --> ⊢ 1 / r - d * (1 / r ^ 2) ≤ 1 / (4 * d)
    rcases q.eq_or_lt with rfl | q
    --> q : 0 ≤ 0;  h : l ≤ 0  ⊢ 1 / 0 - d * (1 / 0 ^ 2) ≤ 1 / (4 * d)
    · simp [p.le]
    --> q : 0 < r
    field_simp; /-> ⊢ d * (r - d) * 4 ≤ r ^ 2 -/ nlinarith [sq_nonneg (r-2*d)]
  --> a : 4 * d ≤ l
  · rw [max_eq_left a]; /-> ⊢ 1 / r - d * (1 / r ^ 2) ≤ 1 / l -/ exact (sub_le_self _ (by positivity)).trans (one_div_le_one_div_of_le (by linarith) h)
def wb (j p : ℕ) (L U : ℕ → ℝ) := cA j p+∑ k ∈ range 3, ∑ a ∈ range 6, cB j p a*Numerics.far (L k-nR (a%3) k) (U k-nR (a%3) k)+∑ a ∈ range 4, nZ a/max (√(∑ k ∈ range 3, near (L k-nR a k) (U k-nR a k))) (4*lDL a)
lemma WW_le (h : Cell.Facts) (j p) (L U : ℕ → ℝ) {x} (hx : x ∈ cuboid (fun k => L k) (fun k => U k)) : WW x ≤ wb j p L U := by
  refine add_le_add ?_ (sle fun a ha => ?_)
  --> ⊢ lE - Ph x ≤ cA j p + ∑ k ∈ range 3, ∑ a ∈ range 6, cB j p a * far (L k - nR (a % 3) k) (U k - nR (a % 3) k)
  · have e a (ha : a<6) : lq a*tA (cmu (lwi j p) a) (cr j p a)+cB j p a*cr j p a-∑ k ∈ range 3, cB j p a*Numerics.far (L k-nR (a%3) k) (U k-nR (a%3) k) ≤ lq a*softCoulomb (cmu (lwi j p) a) ‖x-nuc (a%3)‖ := by
      have q := (h.2.2.2.1 a ha).1
      --> q : 0 < lq a
      have m0 : 0 ≤ cmu (lwi j p) a := by unfold cmu; /-> ⊢ 0 ≤ 1 / √(wid (lwi j p) + lv a) -/ positivity
      have f : ‖x-nuc (a%3)‖^2 ≤ ∑ k ∈ range 3, Numerics.far (L k-nR (a%3) k) (U k-nR (a%3) k) := by
        simp only [nsq,sum_range,nuc_ap]
        --> ⊢ ∑ x_1, (x.ofLp x_1 - nR (a % 3) ↑x_1) ^ 2 ≤ ∑ i, far (L ↑i - nR (a % 3) ↑i) (U ↑i - nR (a % 3) ↑i)
        exact sum_le_sum fun k _ => le_far (sub_le_sub_right (hx k).1 _) (sub_le_sub_right (hx k).2.le _)
      rw [← mul_sum,softCoulomb_eq_boys,cB,tA,tB]
      generalize cmu (lwi j p) a = m at *
      --> m : ℝ;  m0 : 0 ≤ m
      --> ⊢ lq a * (2 * m / √Real.pi * boys 0 (m ^ 2 * cr j p a)) + lq a * (2 * m / √Real.pi * m ^ 2 * boys 1 (m ^ 2 * cr j p a)) * cr j p a - lq a * (2 * m / √Real.pi * m ^ 2 * boys 1 (m ^ 2 * cr j p a)) * ∑ i ∈ range 3, far (L i - nR (a % 3) i) (U i - nR (a % 3) i) ≤ lq a * (2 * m / √Real.pi * boys 0 (m ^ 2 * ‖x - nuc (a % 3)‖ ^ 2))
      have b : 0 ≤ boys 1 (m^2*cr j p a) := intervalIntegral.integral_nonneg zero_le_one fun t ht => by have := ht.1; /-> t : ℝ;  ht : t ∈ Set.Icc 0 1;  this : 0 ≤ t  ⊢ 0 ≤ t ^ (2 * 1) * Real.exp (-(m ^ 2 * cr j p a) * t ^ 2) -/ positivity
      have u := mul_le_mul_of_nonneg_left (boys_tan (m^2*‖x-nuc (a%3)‖^2) (m^2*cr j p a)) (show 0 ≤ lq a*(2*m/√Real.pi) by positivity)
      --> u : lq a * (2 * m / √Real.pi) * (boys 0 (m ^ 2 * cr j p a) - (m ^ 2 * ‖x - nuc (a % 3)‖ ^ 2 - m ^ 2 * cr j p a) * boys 1 (m ^ 2 * cr j p a)) ≤ lq a * (2 * m / √Real.pi) * boys 0 (m ^ 2 * ‖x - nuc (a % 3)‖ ^ 2)
      have v := mul_le_mul_of_nonneg_left f (show 0 ≤ lq a*(2*m/√Real.pi)*m^2*boys 1 (m^2*cr j p a) by positivity)
      --> v : lq a * (2 * m / √Real.pi) * m ^ 2 * boys 1 (m ^ 2 * cr j p a) * ‖x - nuc (a % 3)‖ ^ 2 ≤ lq a * (2 * m / √Real.pi) * m ^ 2 * boys 1 (m ^ 2 * cr j p a) * ∑ k ∈ range 3, far (L k - nR (a % 3) k) (U k - nR (a % 3) k)
      linarith
    have e := sle e
    --> e : ∑ i ∈ range 6, (lq i * tA (cmu (lwi j p) i) (cr j p i) + cB j p i * cr j p i - ∑ k ∈ range 3, cB j p i * far (L k - nR (i % 3) k) (U k - nR (i % 3) k)) ≤ ∑ i ∈ range 6, lq i * softCoulomb (cmu (lwi j p) i) ‖x - nuc (i % 3)‖
    have := ph_le h (lwi j p) x
    --> this : ph (lwi j p) x ≤ Ph x
    rw [sum_sub_distrib,sum_comm] at e
    --> e : ∑ x ∈ range 6, (lq x * tA (cmu (lwi j p) x) (cr j p x) + cB j p x * cr j p x) - ∑ y ∈ range 3, ∑ x ∈ range 6, cB j p x * far (L y - nR (x % 3) y) (U y - nR (x % 3) y) ≤ …
    unfold cA; unfold ph at this; /-> this : ∑ a ∈ range 6, lq a * softCoulomb (cmu (lwi j p) a) ‖x - nuc (a % 3)‖ - 1 / √(2 * Real.pi * wid (lwi j p)) ≤ Ph x  ⊢ lE - Ph x ≤ lE + 1 / √(2 * Real.pi * wid (lwi j p)) - ∑ a ∈ range 6, (lq a * tA (cmu (lwi j p) a) (cr j p a) + cB j p a * cr j p a) + … -/ linarith
  --> a : ℕ;  ha : a < 4
  --> ⊢ nZ a * (1 / ‖x - nuc a‖ - lDL a * (1 / ‖x - nuc a‖ ^ 2)) ≤ nZ a / max (√(∑ k ∈ range 3, near (L k - nR a k) (U k - nR a k))) (4 * lDL a)
  · rw [← mul_one_div (nZ a)]
    --> ⊢ … ≤ nZ a * (1 / …)
    refine mul_le_mul_of_nonneg_left (cap (h.2.2.1 a ha) (norm_nonneg _) (Real.sqrt_le_iff.2 ⟨norm_nonneg _,?_⟩)) (nZ_pos a)
    --> ⊢ ∑ k ∈ range 3, near (L k - nR a k) (U k - nR a k) ≤ ‖x - nuc a‖ ^ 2
    simp only [nsq,sum_range,nuc_ap]
    --> ⊢ ∑ i, near (L ↑i - nR a ↑i) (U ↑i - nR a ↑i) ≤ ∑ x_1, (x.ofLp x_1 - nR a ↑x_1) ^ 2
    exact sum_le_sum fun k _ => near_le (sub_le_sub_right (hx k).1 _) (sub_le_sub_right (hx k).2.le _)
structure Good (u : Space → ℝ) : Prop where
  h : Cell.Facts
  T : Test u
  z : ∀ x ∉ region, u x=0
lemma Good.out {u} (G : Good u) {L U : ℕ → ℝ} (o : ¬∑ k ∈ range 3, near (L k) (U k)/axs k^2<1) (x : Space) (hx : ∀ k : Fin 3, L k ≤ x k ∧ x k ≤ U k) : u x=0 := by
  refine G.z x fun r => o (lt_of_le_of_lt ?_ ((reg_iff x).1 r))
  --> r : x ∈ region  ⊢ ∑ k ∈ range 3, near (L k) (U k) / axs k ^ 2 ≤ ∑ k, x.ofLp k ^ 2 / axs ↑k ^ 2
  rw [sum_range]; /-> ⊢ ∑ i, near (L ↑i) (U ↑i) / axs ↑i ^ 2 ≤ ∑ k, x.ofLp k ^ 2 / axs ↑k ^ 2 -/ exact sum_le_sum fun k _ => div_le_div_of_nonneg_right (near_le (hx k).1 (hx k).2) (sq_nonneg _)
def CL (j p : ℕ) (k : Fin 3) := cl j p k
def CU (j p : ℕ) (k : Fin 3) := cu j p k
def AV (u : Space → ℝ) (j p : ℕ) := av (CL j p) (CU j p) u
def FU (u : Space → ℝ) (j p : ℕ) (k) := fav (CL j p) (CU j p) k u (CU j p k)
def FL (u : Space → ℝ) (j p : ℕ) (k) := fav (CL j p) (CU j p) k u (CL j p k)
lemma clt (h : Cell.Facts) {j p} (hj : j<112) (hp : p<1216) (k) : CL j p k<CU j p k := h.1 k k.2 _ (sel_lt (by omega) hj (by omega) _)
lemma cv_eq (j p) : vl (CL j p) (CU j p)=cv j p := by rw [cv,prod_range]; /-> ⊢ vl (CL j p) (CU j p) = ∏ i, ch j p ↑i -/ rfl
lemma Good.pot {u} (G : Good u) {j p} (hj : j<112) (hp : p<1216) (B : cbad j p=0) :
    ∫ x in cuboid (CL j p) (CU j p), WW x*u x^2 ≤ lb j p*(∫ x in cuboid (CL j p) (CU j p), (u x-AV u j p)^2)+cq j p*(AV u j p^2*(cv j p/(lS j p+1)^3)) := by
  have T := G.T; have W := WW_w G.h; have C := T.smooth.continuous
  --> T : Test u;  W : Weight WW;  C : Continuous u
  have lt' := clt G.h hj hp
  --> lt' : ∀ (k : Fin 3), CL j p k < CU j p k
  have I : Integrable fun x => WW x*u x^2 := by fun_prop
  set A := AV u j p with hA
  --> ⊢ … ≤ (lb j p * ∫ (x : Space) in cuboid (CL j p) (CU j p), (u x - A) ^ 2) + cq j p * (A ^ 2 * (cv j p / (↑(lS j p) + 1) ^ 3))
  let f := fun x => WW x*u x^2-lb j p*u x^2+2*(lb j p-Numerics.lt j p)*A*u x
  have If : Integrable f := by unfold f; /-> ⊢ Integrable (fun x => WW x * u x ^ 2 - lb j p * u x ^ 2 + 2 * (lb j p - lt j p) * A * u x) volume -/ fun_prop
  have m k (hk : k<3) i : cs j p k i<cs j p k (i+1) := by
    have : 0<ch j p k := sub_pos.2 (lt' ⟨k,hk⟩)
    unfold cs; gcongr; /-> ⊢ i < i + 1 -/ omega
  have e := grid3 (a:=lS j p+1) (b:=lS j p+1) (c:=lS j p+1) (fun k hk i _ => m k hk i) If
  --> e : ∫ (x : Space) in whole (cs j p) (lS j p + 1) (lS j p + 1) (lS j p + 1), f x = ∑ i ∈ range (lS j p + 1), ∑ j_1 ∈ range (lS j p + 1), ∑ l ∈ range (lS j p + 1), ∫ (x : Space) in bx (cs j p) i j_1 l, f x
  have n : (lS j p:ℝ)+1 ≠ 0 := by positivity
  rw [show whole (cs j p) (lS j p+1) (lS j p+1) (lS j p+1)=cuboid (CL j p) (CU j p) by
    unfold whole; congr 1 <;> ext k <;> simp [cs,sel,n,CL,CU,ch]] at e
  --> e : ∫ (x : Space) in cuboid (CL j p) (CU j p), f x = …
  have key : ∫ x in cuboid (CL j p) (CU j p), f x ≤ (cq j p+∑ _ ∈ range (lS j p+1), ∑ _ ∈ range (lS j p+1), ∑ _ ∈ range (lS j p+1), (lb j p-2*Numerics.lt j p))*(A^2*(cv j p/(lS j p+1)^3)) := by
    rw [e]; simp only [cq,← sum_add_distrib,sum_mul]
    refine sle fun a ha => sle fun b hb => sle fun c hc => ?_
    --> a : ℕ;  ha : a < lS j p + 1;  b : ℕ;  hb : b < lS j p + 1;  c : ℕ;  hc : c < lS j p + 1  ⊢ (long)
    have v : cv j p/(lS j p+1)^3=vl (fun k => cs j p k (sel k a b c)) (fun k => cs j p k (sel k a b c+1)) := by
      simp [vl,cs,mul_add,cv,prod_range]
    rw [← mul_assoc,v,← ccon (fun k => m k k.2 _)]
    refine setIntegral_mono_on If.integrableOn (by ci) measurableSet_cuboid fun x hx => ?_
    --> x : Space;  hx : x ∈ bx (cs j p) a b c  ⊢ (long)
    simp only [cbad,sum_eq_zero_iff,mem_range] at B
    have B := B a ha b hb c hc
    split_ifs with o
    --> o : ∑ x ∈ range 3, near (cs j p x (sel x a b c)) (cs j p x (sel x a b c + 1)) / axs x ^ 2 < 1
    --> ⊢ f x ≤ (qq (lb j p) (lt j p) (cA j p + ∑ x ∈ range 3, ∑ x_1 ∈ range 6, cB j p x_1 * far (cs j p x (sel x a b c) - nR (x_1 % 3) x) (cs j p x (sel x a b c + 1) - nR (x_1 % 3) x) + ∑ x ∈ range 4, nZ x / max (√(∑ x_1 ∈ range 3, near (cs j p x_1 (sel x_1 a b c) - nR x x_1) (cs j p x_1 (sel x_1 a b c + 1) - nR x x_1))) (4 * lDL x)) + (lb j p - 2 * lt j p)) * A ^ 2
    · rw [if_pos o] at B
      --> B : (if cA j p + ∑ x ∈ range 3, ∑ x_1 ∈ range 6, cB j p x_1 * far (cs j p x (sel x a b c) - nR (x_1 % 3) x) (cs j p x (sel x a b c + 1) - nR (x_1 % 3) x) + ∑ x ∈ range 4, nZ x / max (√(∑ x_1 ∈ range 3, near (cs j p x_1 (sel x_1 a b c) - nR x x_1) (cs j p x_1 (sel x_1 a b c + 1) - nR x x_1))) (4 * lDL x) < lb j p then 0 else 1) = 0
      have w := WW_le G.h j p (fun k => cs j p k (sel k a b c)) (fun k => cs j p k (sel k a b c+1)) hx
      --> w : WW x ≤ wb j p (fun k => cs j p k (sel k a b c)) fun k => cs j p k (sel k a b c + 1)
      have gen (w : ℝ) (h1 : WW x ≤ w) (h2 : w<lb j p) : f x ≤ (qq (lb j p) (Numerics.lt j p) w+(lb j p-2*Numerics.lt j p))*A^2 := by
        have d := sub_pos.2 h2
        --> d : 0 < lb j p - w
        have : 0 ≤ (lb j p-w)*(u x-A)^2-2*(w-Numerics.lt j p)*A*(u x-A)+(w-Numerics.lt j p)^2/(lb j p-w)*A^2 := by
          refine (div_nonneg (sq_nonneg ((lb j p-w)*(u x-A)-(w-Numerics.lt j p)*A)) d.le).trans (le_of_eq ?_)
          --> ⊢ ((lb j p - w) * (u x - A) - (w - lt j p) * A) ^ 2 / (lb j p - w) = …
          field_simp; /-> ⊢ ((lb j p - w) * (u x - A) - A * (w - lt j p)) ^ 2 = (lb j p - w) * (u x - A) * ((lb j p - w) * (u x - A) - A * (w - lt j p) * 2) + A ^ 2 * (w - lt j p) ^ 2 -/ ring
        unfold f qq; /-> ⊢ WW x * u x ^ 2 - lb j p * u x ^ 2 + 2 * (lb j p - lt j p) * A * u x ≤ (w + (w - lt j p) ^ 2 / (lb j p - w) + (lb j p - 2 * lt j p)) * A ^ 2 -/ linarith [mul_le_mul_of_nonneg_right h1 (sq_nonneg (u x))]
      exact gen _ w (by_contra fun n => one_ne_zero ((if_neg n).symm.trans B))
    --> o : ¬∑ x ∈ range 3, near (cs j p x (sel x a b c)) (cs j p x (sel x a b c + 1)) / axs x ^ 2 < 1
    --> ⊢ f x ≤ (2 * lt j p - lb j p + (lb j p - 2 * lt j p)) * A ^ 2
    · simp [f,G.out o x fun k => ⟨(hx k).1,(hx k).2.le⟩]
  --> key : ∫ (x : Space) in cuboid (CL j p) (CU j p), f x ≤ (cq j p + ∑ x ∈ range (lS j p + 1), ∑ x ∈ range (lS j p + 1), ∑ x ∈ range (lS j p + 1), (lb j p - 2 * lt j p)) * (A ^ 2 * (cv j p / (↑(lS j p) + 1) ^ 3))
  have z : (∑ _ ∈ range (lS j p+1), ∑ _ ∈ range (lS j p+1), ∑ _ ∈ range (lS j p+1), (lb j p-2*Numerics.lt j p))*(A^2*(cv j p/(lS j p+1)^3))=(lb j p-2*Numerics.lt j p)*A^2*cv j p := by
    simp only [sum_const,card_range,nsmul_eq_mul]; push_cast; /-> ⊢ (↑(lS j p) + 1) * ((↑(lS j p) + 1) * ((↑(lS j p) + 1) * (lb j p - 2 * lt j p))) * … = … -/ field_simp
  --> z : (∑ x ∈ range (lS j p + 1), ∑ x ∈ range (lS j p + 1), ∑ x ∈ range (lS j p + 1), (lb j p - 2 * lt j p)) * (A ^ 2 * (cv j p / (↑(lS j p) + 1) ^ 3)) = (lb j p - 2 * lt j p) * A ^ 2 * cv j p
  unfold f at key
  --> key : ∫ (x : Space) in cuboid (CL j p) (CU j p), WW x * u x ^ 2 - lb j p * u x ^ 2 + 2 * (lb j p - lt j p) * A * u x ≤ …
  rw [add_mul,z,integral_add (by igr) (by ci),integral_sub I.integrableOn (by ci),integral_const_mul,integral_const_mul,av_eq lt' u,cv_eq] at key
  --> key : ((∫ (a : Space) in cuboid (CL j p) (CU j p), WW a * u a ^ 2) - lb j p * ∫ (a : Space) in cuboid (CL j p) (CU j p), u a ^ 2) + 2 * (lb j p - lt j p) * A * (av (CL j p) (CU j p) u * cv j p) ≤ cq j p * … + (lb j p - 2 * lt j p) * A ^ 2 * cv j p
  rw [hA,AV] at key ⊢
  --> key : … + 2 * (lb j p - lt j p) * av (CL j p) (CU j p) u * (av (CL j p) (CU j p) u * cv j p) ≤ cq j p * (av (CL j p) (CU j p) u ^ 2 * (cv j p / (↑(lS j p) + 1) ^ 3)) + (lb j p - 2 * lt j p) * av (CL j p) (CU j p) u ^ 2 * cv j p
  --> ⊢ … ≤ (lb j p * ∫ (x : Space) in cuboid (CL j p) (CU j p), (u x - av (CL j p) (CU j p) u) ^ 2) + cq j p * (av (CL j p) (CU j p) u ^ 2 * (cv j p / (↑(lS j p) + 1) ^ 3))
  rw [var_eq lt' C,cv_eq]; /-> ⊢ … ≤ lb j p * ((∫ (x : Space) in cuboid (CL j p) (CU j p), u x ^ 2) - av (CL j p) (CU j p) u ^ 2 * cv j p) + … -/ linarith
def ED (u : Space → ℝ) (j p : ℕ) (k : Fin 3) := cg j p k*((FU u j p k-AV u j p)^2+(FL u j p k-AV u j p)^2)
lemma Good.cell {u} (G : Good u) {j p} (hj : j<112) (hp : p<1216) : cD j p*AV u j p^2+∑ k, ED u j p k ≤ ∫ x in cuboid (CL j p) (CU j p), (kin0*gradSq u x-WW x*u x^2) := by
  have T := G.T; have W := WW_w G.h
  --> T : Test u;  W : Weight WW
  have l := clt G.h hj hp
  --> l : ∀ (k : Fin 3), CL j p k < CU j p k
  obtain ⟨b,κ,B,g⟩ := G.h.2.2.2.2.1 j hj p hp
  --> b : 0 ≤ lb j p;  κ : 0 < ck j p;  B : 1 ≤ cout j p ∨ cbad j p = 0
  --> g : ∀ k < 3, 0 < cg j p k ∧ 1 ≤ cp j p * (Real.pi / ch j p k) ^ 2
  rw [integral_sub (by igr) (by igr),integral_const_mul]
  --> ⊢ … ≤ (kin0 * ∫ (a : Space) in cuboid (CL j p) (CU j p), gradSq u a) - ∫ (a : Space) in cuboid (CL j p) (CU j p), WW a * u a ^ 2
  by_cases o : cout j p<1
  --> o : cout j p < 1
  · have P := G.pot hj hp (B.resolve_left (not_le.2 o))
    --> P : ∫ (x : Space) in cuboid (CL j p) (CU j p), WW x * u x ^ 2 ≤ (lb j p * ∫ (x : Space) in cuboid (CL j p) (CU j p), (u x - AV u j p) ^ 2) + cq j p * (AV u j p ^ 2 * (cv j p / (↑(lS j p) + 1) ^ 3))
    have Q := mul_le_mul_of_nonneg_left (poinc l T (c:=cp j p) fun k => (g k k.2).2) b
    --> Q : lb j p * ∫ (x : Space) in cuboid (CL j p) (CU j p), (u x - av (CL j p) (CU j p) u) ^ 2 ≤ lb j p * (cp j p * ∫ (x : Space) in cuboid (CL j p) (CU j p), gradSq u x)
    have R : ∑ k, ED u j p k ≤ ck j p*∫ x in cuboid (CL j p) (CU j p), gradSq u x := by
      unfold gradSq
      --> ⊢ ∑ k, ED u j p k ≤ ck j p * ∫ (x : Space) in cuboid (CL j p) (CU j p), ∑ k, pd (unit k) u x ^ 2
      rw [integral_finsetSum _ (by intros; igr),mul_sum]
      --> ⊢ ∑ k, ED u j p k ≤ ∑ i, ck j p * ∫ (a : Space) in cuboid (CL j p) (CU j p), pd (unit i) u a ^ 2
      refine sum_le_sum fun k _ => ?_
      --> k : Fin 3;  x✝ : k ∈ univ
      --> ⊢ ED u j p k ≤ ck j p * ∫ (a : Space) in cuboid (CL j p) (CU j p), pd (unit k) u a ^ 2
      rw [ED,cg,if_pos o,mul_assoc,← cv_eq]
      --> ⊢ ck j p * (2 * vl (CL j p) (CU j p) / ch j p ↑k ^ 2 * ((FU u j p k - AV u j p) ^ 2 + (FL u j p k - AV u j p) ^ 2)) ≤ …
      exact mul_le_mul_of_nonneg_left (face_le l T k) κ.le
    rw [cD,if_pos o]; unfold ck AV at *; /-> κ : 0 < kin0 - lb j p * cp j p;  P : … ≤ (lb j p * ∫ (x : Space) in cuboid (CL j p) (CU j p), (u x - av (CL j p) (CU j p) u) ^ 2) + cq j p * (av (CL j p) (CU j p) u ^ 2 * (cv j p / (↑(lS j p) + 1) ^ 3));  R : ∑ k, ED u j p k ≤ (kin0 - lb j p * cp j p) * ∫ (x : Space) in cuboid (CL j p) (CU j p), gradSq u x  ⊢ -(cq j p * (cv j p / (↑(lS j p) + 1) ^ 3)) * av (CL j p) (CU j p) u ^ 2 + ∑ k, ED u j p k ≤ … -/ linarith
  --> o : ¬cout j p < 1
  · have z := G.out o
    --> z : ∀ (x : Space), (∀ (k : Fin 3), cl j p ↑k ≤ x.ofLp k ∧ x.ofLp k ≤ cu j p ↑k) → u x = 0
    have z' x (hx : x ∈ cuboid (CL j p) (CU j p)) := z x fun k => ⟨(hx k).1,(hx k).2.le⟩
    --> z' : ∀ x ∈ cuboid (CL j p) (CU j p), u x = 0
    have a : AV u j p=0 := by rw [AV,av,setIntegral_eq_zero_of_forall_eq_zero z',zero_div]
    have f k t (ht : t ∈ Set.Icc (CL j p k) (CU j p k)) : fav (CL j p) (CU j p) k u t=0 := by
      rw [fav,face,setIntegral_eq_zero_of_forall_eq_zero,zero_div]
      --> ⊢ ∀ x ∈ Set.Icc (CL j p ∘ k.succAbove) (CU j p ∘ k.succAbove), u (WithLp.toLp 2 (k.insertNth t x)) = 0
      intro y hy
      --> y : Fin 2 → ℝ;  hy : y ∈ Set.Icc (CL j p ∘ k.succAbove) (CU j p ∘ k.succAbove)
      --> ⊢ u (WithLp.toLp 2 (k.insertNth t y)) = 0
      have : k.insertNth t y ∈ Set.Icc (CL j p) (CU j p) := Fin.insertNth_mem_Icc.2 ⟨ht,hy⟩
      exact z _ fun m => ⟨this.1 m,this.2 m⟩
    rw [setIntegral_eq_zero_of_forall_eq_zero (f := fun x => WW x*u x^2) fun x hx => by simp [z' x hx]]
    --> ⊢ cD j p * AV u j p ^ 2 + ∑ k, ED u j p k ≤ (kin0 * ∫ (a : Space) in cuboid (CL j p) (CU j p), gradSq u a) - 0
    simp [ED,FU,FL,a,fun k => f k _ ⟨le_rfl,(l k).le⟩,fun k => f k _ ⟨(l k).le,le_rfl⟩]
    --> ⊢ 0 ≤ kin0 * ∫ (a : Space) in cuboid (CL j p) (CU j p), gradSq u a
    have : 0 ≤ lb j p*cp j p := by unfold cp; /-> ⊢ 0 ≤ lb j p * (1.00000001 * (max (ch j p 0) (max (ch j p 1) (ch j p 2)) / Real.pi) ^ 2) -/ positivity
    exact mul_nonneg (by unfold ck at κ; linarith) (integral_nonneg fun x => by unfold gradSq; /-> x : Space  ⊢ 0 x ≤ ∑ k, pd (unit k) u x ^ 2 -/ positivity)
lemma flat (f : ℕ → ℕ → ℝ) (n) : ∑ i ∈ range n, ∑ l ∈ range 32, f i l=∑ p ∈ range (n*32), f (p/32) (p%32) := by
  induction n with
  --> ⊢ ∑ i ∈ range 0, ∑ l ∈ range 32, f i l = ∑ p ∈ range (0 * 32), f (p / 32) (p % 32)
  | zero => simp
  --> ih : ∑ i ∈ range n, ∑ l ∈ range 32, f i l = ∑ p ∈ range (n * 32), f (p / 32) (p % 32)
  --> ⊢ ∑ i ∈ range (n + 1), ∑ l ∈ range 32, f i l = ∑ p ∈ range ((n + 1) * 32), f (p / 32) (p % 32)
  | succ n ih => rw [sum_range_succ _ n,ih,Nat.succ_mul n,sum_range_add _ (n*32)]; congr 1; /-> ⊢ ∑ l ∈ range 32, f n l = ∑ x ∈ range 32, f ((n * 32 + x) / 32) ((n * 32 + x) % 32) -/ exact seqq fun l hl => by congr 1 <;> omega
lemma cells (h : Cell.Facts) {f : Space → ℝ} (I : Integrable f) : ∫ x in whole lT 38 112 32, f x=∑ j ∈ range 112, ∑ p ∈ range 1216, ∫ x in cuboid (CL j p) (CU j p), f x := by
  rw [grid3 h.1 I,sum_comm]; /-> ⊢ ∑ y ∈ range 112, ∑ x ∈ range 38, ∑ l ∈ range 32, ∫ (x : Space) in bx lT x y l, f x = … -/ exact seqq fun j _ => flat _ 38
lemma Good.total {u} (G : Good u) : ∑ j ∈ range 112, ∑ p ∈ range 1216, (cD j p*AV u j p^2+∑ k, ED u j p k) ≤
    (∫ x, gradSq u x)/2+(∫ x, (Ph x-∑ a ∈ range 4, nZ a*(1/‖x-nuc a‖))*u x^2)-lE*∫ x, u x^2 := by
  have T := G.T; have W := WW_w G.h; have := Ph_slow G.h
  --> T : Test u;  W : Weight WW;  this : Slow Ph
  refine (sle fun j hj => sle fun p hp => G.cell hj hp).trans ?_
  --> ⊢ ∑ i ∈ range 112, ∑ i_1 ∈ range 1216, ∫ (x : Space) in cuboid (CL i i_1) (CU i i_1), kin0 * gradSq u x - WW x * u x ^ 2 ≤ …
  rw [← cells G.h (by fun_prop),integral_sub (by igr) (by igr),integral_const_mul,setIntegral_eq_integral_of_forall_compl_eq_zero (f := fun x => WW x*u x^2)]
  --> ⊢ (kin0 * ∫ (a : Space) in whole lT 38 112 32, gradSq u a) - ∫ (x : Space), WW x * u x ^ 2 ≤ …
  · obtain ⟨b,κ,-⟩ := G.h.2.2.2.2.1 0 (by omega) 0 (by omega)
    --> b : 0 ≤ lb 0 0;  κ : 0 < ck 0 0
    have : 0 ≤ lb 0 0*cp 0 0 := by unfold cp; /-> ⊢ 0 ≤ lb 0 0 * (1.00000001 * (max (ch 0 0 0) (max (ch 0 0 1) (ch 0 0 2)) / Real.pi) ^ 2) -/ positivity
    have a := mul_le_mul_of_nonneg_left (setIntegral_le_integral (μ:=volume) (s:=whole lT 38 112 32) (f:=fun x => gradSq u x) (by fun_prop) (.of_forall fun x => by unfold gradSq; positivity)) (show 0 ≤ kin0 by unfold ck at κ; /-> κ : 0 < kin0 - lb 0 0 * cp 0 0 -/ linarith)
    --> a : kin0 * ∫ (x : Space) in whole lT 38 112 32, gradSq u x ≤ kin0 * ∫ (x : Space), gradSq u x
    have e x : WW x*u x^2=lE*u x^2-(Ph x-∑ a ∈ range 4, nZ a*(1/‖x-nuc a‖))*u x^2-∑ a ∈ range 4, nZ a*lDL a*(1/‖x-nuc a‖^2*u x^2) := by
      simp only [WW,sum_range_succ,sum_range_zero]; ring
    simp only [e]
    --> ⊢ … - ∫ (x : Space), lE * u x ^ 2 - … - ∑ a ∈ range 4, nZ a * lDL a * (1 / ‖x - nuc a‖ ^ 2 * u x ^ 2) ≤ ((∫ (a : Space), gradSq u a) / 2 + ∫ (x : Space), (Ph x - ∑ a ∈ range 4, nZ a * (1 / ‖x - nuc a‖)) * u x ^ 2) - lE * ∫ (x : Space), u x ^ 2
    rw [integral_sub (by fun_prop) (by fun_prop),integral_sub (by fun_prop) (by fun_prop),integral_finsetSum _ (by intros; /-> i✝ : ℕ;  a✝ : i✝ ∈ range 4  ⊢ Integrable (fun a => nZ i✝ * lDL i✝ * (1 / ‖a - nuc i✝‖ ^ 2 * u a ^ 2)) volume -/ fun_prop)]
    --> ⊢ … - (((∫ (a : Space), lE * u a ^ 2) - ∫ (a : Space), (Ph a - ∑ a_1 ∈ range 4, nZ a_1 * (1 / ‖a - nuc a_1‖)) * u a ^ 2) - ∑ i ∈ range 4, ∫ (a : Space), nZ i * lDL i * (1 / ‖a - nuc i‖ ^ 2 * u a ^ 2)) ≤ …
    have H := sle (n:=4) fun a ha => mul_le_mul_of_nonneg_left (hardy T (nuc a)) (mul_nonneg (nZ_pos a) (G.h.2.2.1 a ha).le)
    --> H : ∑ i ∈ range 4, nZ i * lDL i * ∫ (x : Space), 1 / ‖x - nuc i‖ ^ 2 * u x ^ 2 ≤ ∑ i ∈ range 4, nZ i * lDL i * (4 * ∫ (x : Space), gradSq u x)
    simp only [integral_const_mul,kin0,sum_range_succ,sum_range_zero] at a H ⊢; /-> a : (1 / 2 - (0 + 4 * nZ 0 * lDL 0 + 4 * nZ 1 * lDL 1 + 4 * nZ 2 * lDL 2 + 4 * nZ 3 * lDL 3)) * … ≤ (1 / 2 - (0 + 4 * nZ 0 * lDL 0 + 4 * nZ 1 * lDL 1 + 4 * nZ 2 * lDL 2 + 4 * nZ 3 * lDL 3)) * ∫ (x : Space), gradSq u x  ⊢ (long) -/ linarith
  --> ⊢ ∀ x ∉ whole lT 38 112 32, WW x * u x ^ 2 = 0
  · intro x hx
    --> x : Space;  hx : x ∉ whole lT 38 112 32
    rw [G.z x]; /-> ⊢ WW x * 0 ^ 2 = 0 -/ simp
    --> ⊢ x ∉ region
    refine fun r => hx fun k => ?_
    --> r : x ∈ region;  k : Fin 3
    --> ⊢ x.ofLp k ∈ Set.Ico ((fun k => lT (↑k) 0) k) ((fun k => lT (↑k) (sel (↑k) 38 112 32)) k)
    have p : 0<axs k := by unfold axs; /-> ⊢ 0 < if ↑k = 0 then 1.3 else if ↑k = 1 then 5.3 else 0.8 -/ split_ifs <;> norm_num
    have := (single_le_sum (f := fun k : Fin 3 => x k^2/axs k^2) (by intros; positivity) (mem_univ k)).trans_lt ((reg_iff x).1 r)
    --> this : x.ofLp k ^ 2 / axs ↑k ^ 2 < 1
    have a := abs_lt_of_sq_lt_sq' ((div_lt_one (by positivity)).1 this) p.le
    --> a : -axs ↑k < x.ofLp k ∧ x.ofLp k < axs ↑k
    have b := G.h.2.1 k k.2
    --> b : lT (↑k) 0 < -axs ↑k ∧ axs ↑k < lT (↑k) (sel (↑k) 38 112 32)
    exact ⟨(b.1.trans a.1).le,a.2.trans b.2⟩
end
end

-- Module Lo
def Lo.Facts : Prop :=
  (∀ «j» : ℕ, «j» < (111 : ℕ) → (Numerics.psd (18 : ℕ) fun «a» «b» : ℕ => ((if («a» = «b») then ((1 : ℝ)) else (0 : ℝ)) - (∑ «p» ∈ Finset.range (1216 : ℕ), (((Numerics.«lP» «j» «a» «p») * (Numerics.«lP» «j» «b» «p»)) / (Numerics.«eY» «j» «p»)))))) ∧
  (∀ «j» : ℕ, «j» < (111 : … (the rest restates the numerics in Lean)
section
open QM Numerics Finset
noncomputable section
def QF (n : ℕ) (M : ℕ → ℕ → ℝ) (x : ℕ → ℝ) := ∑ i ∈ range n, ∑ j ∈ range n, x i*M i j*x j
lemma qpos {n M} (h : psd n M) (x) : 0 ≤ QF n M x := h x
lemma qadd (n) (M N : ℕ → ℕ → ℝ) (x) : QF n (fun i j => M i j+N i j) x=QF n M x+QF n N x := by simp [QF,mul_add,add_mul,sum_add_distrib]
lemma qsub (n) (M N : ℕ → ℕ → ℝ) (x) : QF n (fun i j => M i j-N i j) x=QF n M x-QF n N x := by simp [QF,mul_sub,sub_mul]
lemma qdiag (n) (d x : ℕ → ℝ) : QF n (fun i j => if i=j then d i else 0) x=∑ i ∈ range n, d i*x i^2 := seqq fun i h => by simp [h]; ring
lemma qsum (n m) (M : ℕ → ℕ → ℕ → ℝ) (x) : QF n (fun i j => ∑ a ∈ range m, M a i j) x=∑ a ∈ range m, QF n (M a) x := by
  simp only [QF,mul_sum,sum_mul]; exact (seqq fun _ _ => sum_comm).trans sum_comm
lemma qone {n M} (c : ℝ) (f g x : ℕ → ℝ) (h : ∀ i j, M i j=c*f i*g j) : QF n M x=c*((∑ i ∈ range n, f i*x i)*∑ i ∈ range n, g i*x i) := by
  rw [sum_mul_sum]; simp only [mul_sum]; /-> ⊢ QF n M x = ∑ x_1 ∈ range n, ∑ i ∈ range n, c * (f x_1 * x x_1 * (g i * x i)) -/ exact seqq fun i _ => seqq fun j _ => by rw [h]; /-> i : ℕ;  x✝¹ : i < n;  j : ℕ;  x✝ : j < n  ⊢ x i * (c * f i * g j) * x j = c * (f i * x i * (g j * x j)) -/ ring
lemma qcon (n m) (B S : ℕ → ℕ → ℝ) (x) : QF n (fun p q => ∑ a ∈ range m, B a p*∑ b ∈ range m, S a b*B b q) x=QF m S fun a => ∑ p ∈ range n, B a p*x p := by
  rw [qsum]; refine seqq fun a _ => ?_
  conv_lhs => simp only [mul_sum]
  rw [qsum]; refine seqq fun b _ => ?_
  rw [qone (S a b) (B a) (B b) x (by intros; ring)]; ring
lemma qedge (j k s x) : QF 1222 (eL j k s) x=∑ e ∈ range (1216-s), eG j k s e*(x e-x (e+s))^2 := by
  let d (e p : ℕ) : ℝ := (if p=e+s then 1 else 0)-(if p=e then 1 else 0)
  have : eL j k s=fun p q => ∑ e ∈ range (1216-s), eG j k s e*d e p*d e q := by
    ext p q; unfold eL d; split
    --> p q : ℕ;  h✝ : p = q ∨ p = q + s ∨ q = p + s
    --> ⊢ (∑ e ∈ range (1216 - s), if p = e ∨ p = e + s then eG j k s e * ((if p = e + s then 1 else 0) - if p = e then 1 else 0) * ((if q = e + s then 1 else 0) - if q = e then 1 else 0) else 0) = ∑ e ∈ range (1216 - s), eG j k s e * ((if p = e + s then 1 else 0) - if p = e then 1 else 0) * ((if q = e + s then 1 else 0) - if q = e then 1 else 0)
    · refine seqq fun e _ => ?_
      --> e : ℕ;  x✝ : e < 1216 - s  ⊢ (if p = e ∨ p = e + s then … else 0) = …
      split_ifs <;> first | omega | simp
    --> p q : ℕ;  h✝ : ¬(p = q ∨ p = q + s ∨ q = p + s)
    --> ⊢ 0 = ∑ e ∈ range (1216 - s), eG j k s e * ((if p = e + s then 1 else 0) - if p = e then 1 else 0) * ((if q = e + s then 1 else 0) - if q = e then 1 else 0)
    · refine (sum_eq_zero fun e _ => ?_).symm
      --> e : ℕ;  x✝ : e ∈ range (1216 - s)
      --> ⊢ eG j k s e * ((if p = e + s then 1 else 0) - if p = e then 1 else 0) * ((if q = e + s then 1 else 0) - if q = e then 1 else 0) = 0
      split_ifs <;> first | omega | simp
  rw [this,qsum]; refine seqq fun e he => ?_
  --> e : ℕ;  he : e < 1216 - s
  --> ⊢ QF 1222 (fun p q => eG j k s e * d e p * d e q) x = eG j k s e * (x e - x (e + s)) ^ 2
  rw [qone _ (d e) (d e) x fun _ _ => rfl]
  --> ⊢ eG j k s e * ((∑ i ∈ range 1222, d e i * x i) * ∑ i ∈ range 1222, d e i * x i) = eG j k s e * (x e - x (e + s)) ^ 2
  have : ∑ i ∈ range 1222, d e i*x i=x (e+s)-x e := by
    simp [d,sub_mul,show e<1222 by omega,show e+s<1222 by omega]
  rw [this]; /-> ⊢ eG j k s e * ((x (e + s) - x e) * (x (e + s) - x e)) = eG j k s e * (x e - x (e + s)) ^ 2 -/ ring
lemma qbes {m n} {P : ℕ → ℕ → ℝ} {e : ℕ → ℝ} (he : ∀ p<n, 0<e p) (h : psd m fun a b => (if a=b then 1 else 0)-∑ p ∈ range n, P a p*P b p/e p) (d : ℕ → ℝ) :
    ∑ a ∈ range m, (∑ p ∈ range n, P a p*d p)^2 ≤ ∑ p ∈ range n, e p*d p^2 := by
  let y a := ∑ p ∈ range n, P a p*d p
  have a := qpos h y
  --> a : 0 ≤ QF m (fun a b => (if a = b then 1 else 0) - ∑ p ∈ range n, P a p * P b p / e p) y
  rw [qsub,qdiag,qsum] at a
  --> a : 0 ≤ ∑ i ∈ range m, 1 * y i ^ 2 - ∑ a ∈ range n, QF m (fun a_1 b => P a_1 a * P b a / e a) y
  have b : ∑ p ∈ range n, 2*((∑ a ∈ range m, P a p*y a)*d p) ≤ ∑ p ∈ range n, (QF m (fun a b => P a p*P b p/e p) y+e p*d p^2) := sle fun p hp => by
    --> p : ℕ;  hp : p < n
    --> ⊢ 2 * ((∑ a ∈ range m, P a p * y a) * d p) ≤ QF m (fun a b => P a p * P b p / e p) y + e p * d p ^ 2
    rw [qone (1/e p) (P · p) (P · p) y (by intros; /-> ⊢ P i✝ p * P j✝ p / e p = 1 / e p * P i✝ p * P j✝ p -/ ring)]
    --> ⊢ … ≤ 1 / e p * ((∑ i ∈ range m, P i p * y i) * ∑ i ∈ range m, P i p * y i) + e p * d p ^ 2
    generalize ∑ a ∈ range m, P a p*y a=w
    --> w : ℝ  ⊢ 2 * (w * d p) ≤ 1 / e p * (w * w) + e p * d p ^ 2
    have := he p hp
    --> this : 0 < e p
    field_simp; /-> ⊢ 2 * w * d p * e p ≤ w ^ 2 + d p ^ 2 * e p ^ 2 -/ nlinarith [sq_nonneg (w-e p*d p)]
  have c : ∑ p ∈ range n, (∑ a ∈ range m, P a p*y a)*d p=∑ a ∈ range m, y a^2 := by
    simp only [sum_mul]; rw [sum_comm]; refine seqq fun a _ => ?_
    --> a : ℕ;  x✝ : a < m  ⊢ ∑ x ∈ range n, P a x * y a * d x = y a ^ 2
    simp only [mul_right_comm _ (y a)]; /-> ⊢ ∑ x ∈ range n, P a x * d x * y a = y a ^ 2 -/ rw [← sum_mul,sq]
  rw [← mul_sum,c,sum_add_distrib] at b
  --> b : 2 * ∑ a ∈ range m, y a ^ 2 ≤ ∑ x ∈ range n, QF m (fun a b => P a x * P b x / e x) y + ∑ x ∈ range n, e x * d x ^ 2
  simp only [one_mul] at a
  --> a : 0 ≤ ∑ x ∈ range m, y x ^ 2 - ∑ a ∈ range n, QF m (fun a_1 b => P a_1 a * P b a / e a) y
  change ∑ a ∈ range m, y a^2 ≤ _; /-> ⊢ ∑ a ∈ range m, y a ^ 2 ≤ ∑ p ∈ range n, e p * d p ^ 2 -/ linarith
lemma qlink {j} (h : psd 48 (eC j)) (x y : ℕ → ℝ) : QF 24 (lSo j) x+QF 24 (lSi (j+1)) y ≤ ∑ a ∈ range 24, (x a-y a)^2 := by
  have a := qpos (n:=24+24) h fun a => if a<24 then x a else y (a-24)
  --> a : 0 ≤ QF (24 + 24) (eC j) fun a => if a < 24 then x a else y (a - 24)
  have d := qdiag 24 (fun _ => 1) (fun a => x a-y a)
  --> d : (QF 24 (fun i j => if i = j then 1 else 0) fun a => x a - y a) = ∑ i ∈ range 24, 1 * (x i - y i) ^ 2
  simp only [one_mul] at d
  --> d : (QF 24 (fun i j => if i = j then 1 else 0) fun a => x a - y a) = ∑ x_1 ∈ range 24, (x x_1 - y x_1) ^ 2
  rw [← d,← sub_nonneg]; refine a.trans_eq ?_
  --> ⊢ (QF (24 + 24) (eC j) fun a => if a < 24 then x a else y (a - 24)) = (QF 24 (fun i j => if i = j then 1 else 0) fun a => x a - y a) - (QF 24 (lSo j) x + QF 24 (lSi (j + 1)) y)
  unfold QF; rw [sum_range_add]
  simp only [sum_range_add _ 24 24,← sum_add_distrib,← sum_sub_distrib]
  refine seqq fun a ha => seqq fun b hb => ?_
  --> a : ℕ;  ha : a < 24;  b : ℕ;  hb : b < 24  ⊢ (long)
  simp [eC,ha,hb]; /-> ⊢ (x a * ((if a = b then 1 else 0) - lSo j a b) * x b + -if a = b then x a * y b else 0) + ((-if a = b then y a * x b else 0) + y a * ((if a = b then 1 else 0) - lSi (j + 1) a b) * y b) = (if a = b then (x a - y a) * (x b - y b) else 0) - (x a * lSo j a b * x b + y a * lSi (j + 1) a b * y b) -/ split_ifs <;> ring
lemma har_le {a b : ℝ} (p : 0<a) (q : 0<b) (f x y : ℝ) : har a b*(x-y)^2 ≤ a*(f-x)^2+b*(f-y)^2 := by
  unfold har; field_simp; /-> ⊢ a * b * (x - y) ^ 2 ≤ (a + b) * (a * (f - x) ^ 2 + b * (f - y) ^ 2) -/ nlinarith [sq_nonneg (a*(f-x)+b*(f-y))]
lemma shiftle {n s} (hs : s ≤ n) {g U L E : ℕ → ℝ} (p : ∀ i<n, 0<g i) (h : ∀ i<n-s, E i ≤ g i*U i^2+g (i+s)*L (i+s)^2) : ∑ i ∈ range (n-s), E i ≤ ∑ i ∈ range n, g i*(U i^2+L i^2) := by
  refine (sle h).trans ?_
  --> ⊢ ∑ i ∈ range (n - s), (g i * U i ^ 2 + g (i + s) * L (i + s) ^ 2) ≤ ∑ i ∈ range n, g i * (U i ^ 2 + L i ^ 2)
  simp only [mul_add,sum_add_distrib]
  --> ⊢ ∑ x ∈ range (n - s), g x * U x ^ 2 + ∑ x ∈ range (n - s), g (x + s) * L (x + s) ^ 2 ≤ ∑ x ∈ range n, g x * U x ^ 2 + ∑ x ∈ range n, g x * L x ^ 2
  refine add_le_add (sum_le_sum_of_subset_of_nonneg (range_mono (by omega)) fun i hi _ => mul_nonneg (p i (mem_range.1 hi)).le (sq_nonneg _)) ?_
  --> ⊢ ∑ x ∈ range (n - s), g (x + s) * L (x + s) ^ 2 ≤ ∑ x ∈ range n, g x * L x ^ 2
  obtain ⟨m,rfl⟩ := Nat.exists_eq_add_of_le hs
  --> m : ℕ;  hs : s ≤ s + m;  p : ∀ i < s + m, 0 < g i
  --> h : ∀ i < s + m - s, E i ≤ g i * U i ^ 2 + g (i + s) * L (i + s) ^ 2
  --> ⊢ ∑ x ∈ range (s + m - s), g (x + s) * L (x + s) ^ 2 ≤ ∑ x ∈ range (s + m), g x * L x ^ 2
  rw [sum_range_add,Nat.add_sub_cancel_left]; simp only [add_comm s]
  --> ⊢ ∑ x ∈ range m, g (x + s) * L (x + s) ^ 2 ≤ ∑ x ∈ range s, g x * L x ^ 2 + ∑ x ∈ range m, g (x + s) * L (x + s) ^ 2
  exact le_add_of_nonneg_left (sum_nonneg fun i hi => mul_nonneg (p i (by have := mem_range.1 hi; omega)).le (sq_nonneg _))
lemma cgp (h : Cell.Facts) {j p} (hj : j<112) (hp : p<1216) (k : Fin 3) : 0<cg j p k := ((h.2.2.2.2.1 j hj p hp).2.2.2 k k.2).1
lemma edge (h : Cell.Facts) (u) {j p J P} (hj : j<112) (hp : p<1216) (hJ : J<112) (hP : P<1216) (k : Fin 3)
    (e : ∀ m : Fin 3, sel m (P/32) J (P%32)=sel m (p/32) j (p%32)+if m=k then 1 else 0) :
    har (cg j p k) (cg J P k)*(AV u j p-AV u J P)^2 ≤ cg j p k*(FU u j p k-AV u j p)^2+cg J P k*(FL u J P k-AV u J P)^2 := by
  have : FU u j p k=FL u J P k := by
    refine fav_congr (funext fun m => ?_) (funext fun m => ?_) ?_ <;> simp [CL,CU,cl,cu,e]
  rw [this]; /-> ⊢ … ≤ cg j p ↑k * (FL u J P k - AV u j p) ^ 2 + … -/ exact har_le (cgp h hj hp k) (cgp h hJ hP k) _ _ _
def cum (u : Space → ℝ) (j a : ℕ) := ∑ i ∈ range j, ∑ p ∈ range 1216, lf i p a*AV u i p
def zv (u : Space → ℝ) (j p : ℕ) := if p<1216 then AV u j p else cum u j (p-1216)
def vI (u : Space → ℝ) (j a : ℕ) := ∑ p ∈ range 1222, mI j a p*zv u j p
def vO (u : Space → ℝ) (j a : ℕ) := ∑ p ∈ range 1222, mO j a p*zv u j p
lemma zsplit (u j) (f g : ℕ → ℝ) : ∑ p ∈ range 1222, (if p<1216 then f p else g p)*zv u j p=∑ p ∈ range 1216, f p*AV u j p+∑ a ∈ range 6, g (1216+a)*cum u j a := by
  rw [sum_range_add _ 1216 6]; /-> ⊢ ∑ x ∈ range 1216, (if x < 1216 then f x else g x) * zv u j x + ∑ x ∈ range 6, (if 1216 + x < 1216 then f (1216 + x) else g (1216 + x)) * zv u j (1216 + x) = … -/ refine congrArg₂ _ (seqq fun p h => ?_) (seqq fun p h => ?_) <;> simp [zv,h]
lemma layer (h : Cell.Facts) (l : Lo.Facts) (u) {j} (hj : j<112) : 0 ≤ ∑ p ∈ range 1216, (cD j p*AV u j p^2+ED u j p 0+ED u j p 2)+QF 24 (lSi j) (vI u j)+QF 24 (lSo j) (vO u j) := by
  have a := qpos (l.2.2.2.2.1 j hj) (zv u j)
  --> a : 0 ≤ QF 1222 (fun p q => (if p = q then eD j p else 0) + eL j 0 32 p q + eL j 2 1 p q + ∑ a ∈ range 24, mI j a p * sI j q a + ∑ a ∈ range 24, mO j a p * sO j q a) (zv u j)
  unfold sI sO at a
  --> a : 0 ≤ QF 1222 (fun p q => … + ∑ a ∈ range 24, mI j a p * ∑ b ∈ range 24, lSi j a b * mI j b q + ∑ a ∈ range 24, mO j a p * ∑ b ∈ range 24, lSo j a b * mO j b q) (zv u j)
  rw [qadd,qadd,qadd,qadd,qcon,qcon,qdiag,qedge,qedge] at a
  --> a : 0 ≤ (∑ i ∈ range 1222, eD j i * zv u j i ^ 2 + ∑ e ∈ range (1216 - 32), eG j 0 32 e * (zv u j e - zv u j (e + 32)) ^ 2 + ∑ e ∈ range (1216 - 1), eG j 2 1 e * (zv u j e - zv u j (e + 1)) ^ 2 + QF 24 (lSi j) fun a => ∑ p ∈ range 1222, mI j a p * zv u j p) + QF 24 (lSo j) fun a => ∑ p ∈ range 1222, mO j a p * zv u j p
  refine a.trans (add_le_add (add_le_add ?_ le_rfl) le_rfl)
  --> ⊢ ∑ i ∈ range 1222, eD j i * zv u j i ^ 2 + ∑ e ∈ range (1216 - 32), eG j 0 32 e * (zv u j e - zv u j (e + 32)) ^ 2 + ∑ e ∈ range (1216 - 1), eG j 2 1 e * (zv u j e - zv u j (e + 1)) ^ 2 ≤ …
  rw [sum_add_distrib,sum_add_distrib]
  --> ⊢ … ≤ ∑ x ∈ range 1216, cD j x * AV u j x ^ 2 + ∑ x ∈ range 1216, ED u j x 0 + ∑ x ∈ range 1216, ED u j x 2
  refine add_le_add (add_le_add ?_ ?_) ?_
  --> ⊢ ∑ i ∈ range 1222, eD j i * zv u j i ^ 2 ≤ ∑ x ∈ range 1216, cD j x * AV u j x ^ 2
  · rw [sum_range_add _ 1216 6,sum_eq_zero (s:=range 6),add_zero]
    --> ⊢ ∑ x ∈ range 1216, eD j x * zv u j x ^ 2 ≤ ∑ x ∈ range 1216, cD j x * AV u j x ^ 2
    · exact sle fun p h => by simp [eD,zv,h]
    --> ⊢ ∀ x ∈ range 6, eD j (1216 + x) * zv u j (1216 + x) ^ 2 = 0
    · intro a _; /-> a : ℕ;  a✝ : a ∈ range 6  ⊢ eD j (1216 + a) * zv u j (1216 + a) ^ 2 = 0 -/ by_cases z : j=0 <;> simp [eD,zv,z,cum]
  --> ⊢ ∑ e ∈ range (1216 - 32), eG j 0 32 e * (zv u j e - zv u j (e + 32)) ^ 2 ≤ ∑ x ∈ range 1216, ED u j x 0
  · refine shiftle (by omega) (fun p hp => cgp h hj hp 0) fun p hp => ?_
    --> p : ℕ;  hp : p < 1216 - 32
    --> ⊢ eG j 0 32 p * (zv u j p - zv u j (p + 32)) ^ 2 ≤ cg j p ↑0 * (FU u j p 0 - AV u j p) ^ 2 + cg j (p + 32) ↑0 * (FL u j (p + 32) 0 - AV u j (p + 32)) ^ 2
    rw [zv,zv,if_pos (by omega),if_pos (by omega),eG,if_neg (by omega)]
    --> ⊢ har (cg j p 0) (cg j (p + 32) 0) * (AV u j p - AV u j (p + 32)) ^ 2 ≤ …
    exact edge h u hj (by omega) hj (by omega) 0 fun m => by fin_cases m <;> simp [sel]
  --> ⊢ ∑ e ∈ range (1216 - 1), eG j 2 1 e * (zv u j e - zv u j (e + 1)) ^ 2 ≤ ∑ x ∈ range 1216, ED u j x 2
  · refine shiftle (by omega) (fun p hp => cgp h hj hp 2) fun p hp => ?_
    --> p : ℕ;  hp : p < 1216 - 1
    --> ⊢ eG j 2 1 p * (zv u j p - zv u j (p + 1)) ^ 2 ≤ cg j p ↑2 * (FU u j p 2 - AV u j p) ^ 2 + cg j (p + 1) ↑2 * (FL u j (p + 1) 2 - AV u j (p + 1)) ^ 2
    rw [zv,zv,if_pos (by omega),if_pos (by omega),eG]; split
    --> h✝ : 2 = 2 ∧ p % 32 = 31  ⊢ 0 * (AV u j p - AV u j (p + 1)) ^ 2 ≤ …
    · have := cgp h hj (p:=p) (by omega) 2; have := cgp h hj (p:=p+1) (by omega) 2
      --> this✝ : 0 < cg j p ↑2;  this : 0 < cg j (p + 1) ↑2
      rw [zero_mul]; /-> ⊢ 0 ≤ cg j p ↑2 * (FU u j p 2 - AV u j p) ^ 2 + cg j (p + 1) ↑2 * (FL u j (p + 1) 2 - AV u j (p + 1)) ^ 2 -/ positivity
    --> h✝ : ¬(2 = 2 ∧ p % 32 = 31)  ⊢ har (cg j p 2) (cg j (p + 1) 2) * (AV u j p - AV u j (p + 1)) ^ 2 ≤ …
    exact edge h u hj (by omega) hj (by omega) 2 fun m => by fin_cases m <;> simp [sel] <;> omega
lemma link (h : Cell.Facts) (l : Lo.Facts) (u) {j} (hj : j<111) : QF 24 (lSo j) (vO u j)+QF 24 (lSi (j+1)) (vI u (j+1)) ≤ ∑ p ∈ range 1216, eY j p*(AV u j p-AV u (j+1) p)^2 := by
  refine (qlink (l.2.1 j hj) _ _).trans (le_trans ?_ (qbes (fun p hp => ?_) (l.1 j hj) _))
  --> ⊢ ∑ a ∈ range 24, (vO u j a - vI u (j + 1) a) ^ 2 ≤ ∑ a ∈ range 18, (∑ p ∈ range 1216, lP j a p * (AV u j p - AV u (j + 1) p)) ^ 2
  · rw [sum_range_add _ 18 6,sum_eq_zero (s:=range 6),add_zero]
    --> ⊢ ∑ x ∈ range 18, (vO u j x - vI u (j + 1) x) ^ 2 ≤ …
    · refine sle fun a ha => ?_
      --> a : ℕ;  ha : a < 18
      --> ⊢ (vO u j a - vI u (j + 1) a) ^ 2 ≤ (∑ p ∈ range 1216, lP j a p * (AV u j p - AV u (j + 1) p)) ^ 2
      have e b : ¬1216+b=1198+a := by omega
      simp only [vO,vI,mO,mI,zsplit]; /-> ⊢ (∑ p ∈ range 1216, (if a < 18 then lP j a p else 1000 * lf j p (a - 18)) * AV u j p + ∑ a_1 ∈ range 6, (if 1216 + a_1 = 1198 + a then 1000 else 0) * cum u j a_1 - (∑ p ∈ range 1216, (if a < 18 then lP (j + 1 - 1) a p else 0) * AV u (j + 1) p + ∑ a_1 ∈ range 6, (if 1216 + a_1 = 1198 + a then 1000 else 0) * cum u (j + 1) a_1)) ^ 2 ≤ … -/ simp [ha,e,mul_sub]
    --> ⊢ ∀ x ∈ range 6, (vO u j (18 + x) - vI u (j + 1) (18 + x)) ^ 2 = 0
    · intro a ha
      --> a : ℕ;  ha : a ∈ range 6  ⊢ (vO u j (18 + a) - vI u (j + 1) (18 + a)) ^ 2 = 0
      have e b : 1216+b=1198+(18+a) ↔ b=a := by omega
      simp only [vO,vI,mO,mI,zsplit,e]
      --> ⊢ (∑ p ∈ range 1216, (if 18 + a < 18 then lP j (18 + a) p else 1000 * lf j p (18 + a - 18)) * AV u j p + ∑ x ∈ range 6, (if x = a then 1000 else 0) * cum u j x - (∑ p ∈ range 1216, (if 18 + a < 18 then lP (j + 1 - 1) (18 + a) p else 0) * AV u (j + 1) p + ∑ x ∈ range 6, (if x = a then 1000 else 0) * cum u (j + 1) x)) ^ 2 = 0
      simp [mem_range.1 ha,cum,sum_range_succ _ j,mul_assoc,← mul_sum]; /-> ⊢ 1000 * ∑ i ∈ range 1216, lf j i a * AV u j i + 1000 * ∑ i ∈ range j, ∑ p ∈ range 1216, lf i p a * AV u i p - 1000 * (∑ i ∈ range j, ∑ p ∈ range 1216, lf i p a * AV u i p + ∑ p ∈ range 1216, lf j p a * AV u j p) = 0 -/ ring
  --> p : ℕ;  hp : p < 1216  ⊢ 0 < eY j p
  · have a := cgp h (j:=j) (by omega) hp 1; have b := cgp h (j:=j+1) (by omega) hp 1
    --> a : 0 < cg j p ↑1;  b : 0 < cg (j + 1) p ↑1
    exact div_pos (mul_pos a b) (add_pos a b)
lemma chainAll (h : Cell.Facts) (l : Lo.Facts) (u) : 0 ≤ ∑ j ∈ range 112, ∑ p ∈ range 1216, (cD j p*AV u j p^2+∑ k, ED u j p k)+∑ a ∈ range 6, cum u 112 a^2 := by
  have a := sle fun j hj => layer h l u (j:=j) hj
  --> a : ∑ i ∈ range 112, 0 ≤ ∑ i ∈ range 112, (∑ p ∈ range 1216, (cD i p * AV u i p ^ 2 + ED u i p 0 + ED u i p 2) + QF 24 (lSi i) (vI u i) + QF 24 (lSo i) (vO u i))
  have b := sle fun j hj => link h l u (j:=j) hj
  --> b : ∑ i ∈ range 111, (QF 24 (lSo i) (vO u i) + QF 24 (lSi (i + 1)) (vI u (i + 1))) ≤ ∑ i ∈ range 111, ∑ p ∈ range 1216, eY i p * (AV u i p - AV u (i + 1) p) ^ 2
  have c : ∑ j ∈ range 111, ∑ p ∈ range 1216, eY j p*(AV u j p-AV u (j+1) p)^2 ≤ ∑ j ∈ range 112, ∑ p ∈ range 1216, ED u j p 1 := by
    rw [sum_comm,sum_comm (s:=range 112)]
    --> ⊢ ∑ y ∈ range 1216, ∑ x ∈ range 111, eY x y * (AV u x y - AV u (x + 1) y) ^ 2 ≤ ∑ y ∈ range 1216, ∑ x ∈ range 112, ED u x y 1
    refine sle fun p hp => shiftle (n:=112) (s:=1) (by omega) (fun j hj => cgp h hj hp 1) fun j hj => ?_
    --> p : ℕ;  hp : p < 1216;  j : ℕ;  hj : j < 112 - 1
    --> ⊢ eY j p * (AV u j p - AV u (j + 1) p) ^ 2 ≤ cg j p ↑1 * (FU u j p 1 - AV u j p) ^ 2 + cg (j + 1) p ↑1 * (FL u (j + 1) p 1 - AV u (j + 1) p) ^ 2
    exact edge h u (by omega) hp (by omega) hp 1 fun m => by fin_cases m <;> simp [sel]
  have d : QF 24 (lSi 0) (vI u 0)=0 := sum_eq_zero fun a ha => sum_eq_zero fun b hb => by simp [(l.2.2.1 a (mem_range.1 ha) b (mem_range.1 hb)).1]
  have e (x) : QF 24 (lSo 111) x ≤ QF 24 (fun a b => if a=b then (if 18 ≤ a then 0.000001 else 0) else 0) x := sle fun a ha => sle fun b hb => by
    --> x : ℕ → ℝ;  a : ℕ;  ha : a < 24;  b : ℕ;  hb : b < 24
    --> ⊢ x a * lSo 111 a b * x b ≤ x a * (fun a b => if a = b then if 18 ≤ a then 1e-6 else 0 else 0) a b * x b
    rcases (l.2.2.1 a ha b hb).2 with ⟨rfl,p,q⟩ | z
    --> b : ∑ i ∈ range 111, (QF 24 (lSo i) (vO u i) + QF 24 (lSi (i + 1)) (vI u (i + 1))) ≤ ∑ i ∈ range 111, ∑ p ∈ range 1216, eY i p * (AV u i p - AV u (i + 1) p) ^ 2
    --> hb : a < 24;  p : 18 ≤ a;  q : lSo 111 a a ≤ 1e-6
    --> ⊢ x a * lSo 111 a a * x a ≤ x a * (fun a b => if a = b then if 18 ≤ a then 1e-6 else 0 else 0) a a * x a
    · simp only [p,if_true]; /-> ⊢ x a * lSo 111 a a * x a ≤ x a * 1e-6 * x a -/ linarith [mul_le_mul_of_nonneg_right q (sq_nonneg (x a))]
    --> z : lSo 111 a b = 0
    · simp only [z]; /-> ⊢ x a * 0 * x b ≤ (x a * if a = b then if 18 ≤ a then 1e-6 else 0 else 0) * x b -/ split_ifs with p <;> first | (subst p; linarith [sq_nonneg (x a)]) | simp
  have e := e (vO u 111)
  --> e : QF 24 (lSo 111) (vO u 111) ≤ QF 24 (fun a b => if a = b then if 18 ≤ a then 1e-6 else 0 else 0) (vO u 111)
  rw [qdiag,sum_range_add _ 18 6,sum_eq_zero (s:=range 18) (fun a ha => by simp [not_le.2 (mem_range.1 ha)]),seqq (n:=6) (g:=fun a => cum u 112 a^2)] at e
  --> e : QF 24 (lSo 111) (vO u 111) ≤ 0 + ∑ i ∈ range 6, cum u 112 i ^ 2
  · simp only [Fin.sum_univ_three,sum_add_distrib,sum_const_zero] at a b ⊢
    --> a : 0 ≤ ∑ x ∈ range 112, ∑ x_1 ∈ range 1216, cD x x_1 * AV u x x_1 ^ 2 + ∑ x ∈ range 112, ∑ x_1 ∈ range 1216, ED u x x_1 0 + ∑ x ∈ range 112, ∑ x_1 ∈ range 1216, ED u x x_1 2 + ∑ x ∈ range 112, QF 24 (lSi x) (vI u x) + ∑ x ∈ range 112, QF 24 (lSo x) (vO u x)
    --> b : ∑ x ∈ range 111, QF 24 (lSo x) (vO u x) + ∑ x ∈ range 111, QF 24 (lSi (x + 1)) (vI u (x + 1)) ≤ …
    --> ⊢ 0 ≤ ∑ x ∈ range 112, ∑ x_1 ∈ range 1216, cD x x_1 * AV u x x_1 ^ 2 + (∑ x ∈ range 112, ∑ x_1 ∈ range 1216, ED u x x_1 0 + ∑ x ∈ range 112, ∑ x_1 ∈ range 1216, ED u x x_1 1 + ∑ x ∈ range 112, ∑ x_1 ∈ range 1216, ED u x x_1 2) + ∑ a ∈ range 6, cum u 112 a ^ 2
    linarith [sum_range_succ (fun j => QF 24 (lSo j) (vO u j)) 111,sum_range_succ' (fun j => QF 24 (lSi j) (vI u j)) 111]
  --> e : QF 24 (lSo 111) (vO u 111) ≤ 0 + ∑ x ∈ range 6, (if 18 ≤ 18 + x then 1e-6 else 0) * vO u 111 (18 + x) ^ 2
  --> ⊢ ∀ i < 6, (if 18 ≤ 18 + i then 1e-6 else 0) * vO u 111 (18 + i) ^ 2 = cum u 112 i ^ 2
  · intro a ha
    --> a : ℕ;  ha : a < 6  ⊢ (if 18 ≤ 18 + a then 1e-6 else 0) * vO u 111 (18 + a) ^ 2 = cum u 112 a ^ 2
    have e b : 1216+b=1198+(18+a) ↔ b=a := by omega
    simp only [vO,mO,zsplit,e]
    --> ⊢ (if 18 ≤ 18 + a then 1e-6 else 0) * (∑ p ∈ range 1216, (if 18 + a < 18 then lP 111 (18 + a) p else 1000 * lf 111 p (18 + a - 18)) * AV u 111 p + ∑ x ∈ range 6, (if x = a then 1000 else 0) * cum u 111 x) ^ 2 = cum u 112 a ^ 2
    simp [ha,cum,sum_range_succ _ 111,mul_assoc,← mul_sum]; /-> ⊢ 1e-6 * (1000 * ∑ i ∈ range 1216, lf 111 i a * AV u 111 i + 1000 * ∑ i ∈ range 111, ∑ p ∈ range 1216, lf i p a * AV u i p) ^ 2 = (∑ i ∈ range 111, ∑ p ∈ range 1216, lf i p a * AV u i p + ∑ p ∈ range 1216, lf 111 p a * AV u 111 p) ^ 2 -/ ring
end
end

-- Module Main
theorem Facts.Up (h : _root_.Facts) : Up.Facts :=
  ⟨h.1, h.2.1, h.2.2.1, h.2.2.2.1, h.2.2.2.2.1, h.2.2.2.2.2.1, h.2.2.2.2.2.2.1, trivial⟩
theorem Facts.Cell (h : _root_.Facts) : Cell.Facts :=
  ⟨h.2.2.2.2.2.2.2.1, h.2.2.2.2.2.2.2.2.1, h.2.2.2.2.2.2.2.2.2.1, h.2.2.2.2.2.2.2.2.2.2.1, h.2.2.2.2.2.2.2.2.2.2.2.1, trivial⟩
theorem Facts.Lo (h : _root_.Facts) : Lo.Facts := …  -- left out, as it's much like another proof
section
open QM Numerics Finset
noncomputable section
lemma indRapid (a b : Fin 3 → ℝ) (c : ℝ) : Rapid ((cuboid a b).indicator fun _ : Space => c) := by
  refine ⟨measurable_const.indicator measurableSet_cuboid,fun n => ?_⟩
  --> n : ℕ  ⊢ ∃ C, ∀ (x : Space), (1 + ‖x‖) ^ n * |(cuboid a b).indicator (fun x => c) x| ≤ C
  obtain ⟨C,h⟩ := ((isCompact_Icc (a:=a) (b:=b)).image (PiLp.continuous_toLp 2 _)).bddAbove_image (f:=fun x : Space => (1+‖x‖)^n*|c|) (by fun_prop)
  --> C : ℝ;  h : C ∈ upperBounds ((fun x => (1 + ‖x‖) ^ n * |c|) '' WithLp.toLp 2 '' Set.Icc a b)
  refine ⟨max C 0,fun x => ?_⟩
  --> x : Space  ⊢ (1 + ‖x‖) ^ n * |(cuboid a b).indicator (fun x => c) x| ≤ max C 0
  by_cases hx : x ∈ cuboid a b
  --> hx : x ∈ cuboid a b
  · rw [Set.indicator_of_mem hx]; /-> ⊢ (1 + ‖x‖) ^ n * |c| ≤ max C 0 -/ exact le_max_of_le_left (h ⟨x,⟨x.ofLp,⟨fun k => (hx k).1,fun k => (hx k).2.le⟩,rfl⟩,rfl⟩)
  --> hx : x ∉ cuboid a b
  · simp [hx]
def stp (a j p : ℕ) := (cuboid (CL j p) (CU j p)).indicator fun _ : Space => lf j p a/cv j p
@[fun_prop] lemma stp_r (a j p) : Rapid (stp a j p) := indRapid _ _ _
def SF (a : ℕ) (x : Space) := ∑ j ∈ range 112, ∑ p ∈ range 1216, stp a j p x
@[fun_prop] lemma SF_r (a) : Rapid (SF a) := by unfold SF; /-> ⊢ Rapid fun x => ∑ j ∈ range 112, ∑ p ∈ range 1216, stp a j p x -/ fun_prop
lemma SF_int (a) {u : Space → ℝ} (R : Rapid u) : ∫ x, SF a x*u x=cum u 112 a := by
  simp only [SF,sum_mul]
  --> ⊢ ∫ (x : Space), ∑ x_1 ∈ range 112, ∑ i ∈ range 1216, stp a x_1 i x * u x = cum u 112 a
  rw [integral_finsetSum _ (by intros; fun_prop)]; refine seqq fun j _ => ?_
  --> j : ℕ;  x✝ : j < 112
  --> ⊢ ∫ (a_1 : Space), ∑ i ∈ range 1216, stp a j i a_1 * u a_1 = ∑ p ∈ range 1216, lf j p a * AV u j p
  rw [integral_finsetSum _ (by intros; fun_prop)]; refine seqq fun p _ => ?_
  --> p : ℕ;  x✝ : p < 1216  ⊢ ∫ (a_1 : Space), stp a j p a_1 * u a_1 = lf j p a * AV u j p
  simp only [stp,← Set.indicator_mul_left]
  --> ⊢ ∫ (a_1 : Space), (cuboid (CL j p) (CU j p)).indicator (fun j_1 => lf j p a / cv j p * u j_1) a_1 = lf j p a * AV u j p
  rw [integral_indicator measurableSet_cuboid,integral_const_mul,AV,av,cv_eq]; /-> ⊢ lf j p a / cv j p * ∫ (a : Space) in cuboid (CL j p) (CU j p), u a ∂volume = lf j p a * ((∫ (x : Space) in cuboid (CL j p) (CU j p), u x) / cv j p) -/ ring
lemma cdis (h : Cell.Facts) {j p J P x} (hj : j<112) (hp : p<1216) (a : x ∈ cuboid (CL j p) (CU j p)) (b : x ∈ cuboid (CL J P) (CU J P)) : j ≤ J ∧ p ≤ P := by
  have m (k : Fin 3) (i j) (ij : i ≤ j) (hj : j<sel k 38 112 32) : lT k i ≤ lT k j := by
    induction j, ij using Nat.le_induction with
    --> hj : i < sel (↑k) 38 112 32  ⊢ lT (↑k) i ≤ lT (↑k) i
    | base => rfl
    --> hj✝ : j✝¹ < 112;  a : x ∈ cuboid (CL j✝¹ p) (CU j✝¹ p)
    --> ih : j < sel (↑k) 38 112 32 → lT (↑k) i ≤ lT (↑k) j;  hj : j + 1 < sel (↑k) 38 112 32
    --> ⊢ lT (↑k) i ≤ lT (↑k) (j + 1)
    | succ j _ ih => exact (ih (by omega)).trans (h.1 k k.2 j (by omega)).le
  have e (k : Fin 3) : sel k (p/32) j (p%32) ≤ sel k (P/32) J (P%32) := not_lt.1 fun n =>
    not_le.2 ((a k).1.trans_lt (b k).2) (m k _ _ n (sel_lt (by omega) hj (by omega) _))
  simp [Fin.forall_fin_succ,sel] at e; /-> e : p / 32 ≤ P / 32 ∧ j ≤ J ∧ p % 32 ≤ P % 32 -/ omega
lemma SF_sq (h : Cell.Facts) (a) : ∫ x, SF a x^2=∑ j ∈ range 112, ∑ p ∈ range 1216, lf j p a^2/cv j p := by
  simp only [sq]; rw [SF_int a (SF_r a)]
  --> ⊢ cum (SF a) 112 a = ∑ x ∈ range 112, ∑ x_1 ∈ range 1216, lf x x_1 a * lf x x_1 a / cv x x_1
  refine seqq fun j hj => seqq fun p hp => ?_
  --> j : ℕ;  hj : j < 112;  p : ℕ;  hp : p < 1216
  --> ⊢ lf j p a * AV (SF a) j p = lf j p a * lf j p a / cv j p
  rw [AV,av,setIntegral_congr_fun (g:=fun _ => lf j p a/cv j p) measurableSet_cuboid,ccon (clt h hj hp),mul_div_cancel_right₀ _ (vl_pos (clt h hj hp)).ne',mul_div_assoc]
  --> ⊢ Set.EqOn (SF a) (fun x => lf j p a / cv j p) (cuboid (CL j p) (CU j p))
  intro x hx
  --> x : Space;  hx : x ∈ cuboid (CL j p) (CU j p)  ⊢ SF a x = (fun x => lf j p a / cv j p) x
  rw [SF,← sum_product',sum_eq_single_of_mem (j,p) (mem_product.2 ⟨mem_range.2 hj,mem_range.2 hp⟩)]
  --> ⊢ stp a (j, p).1 (j, p).2 x = (fun x => lf j p a / cv j p) x
  · exact Set.indicator_of_mem hx _
  --> ⊢ ∀ b ∈ range 112 ×ˢ range 1216, b ≠ (j, p) → stp a b.1 b.2 x = 0
  · rintro ⟨J,P⟩ m n
    --> J P : ℕ;  m : (J, P) ∈ range 112 ×ˢ range 1216;  n : (J, P) ≠ (j, p)  ⊢ stp a (J, P).1 (J, P).2 x = 0
    simp only [mem_product,mem_range] at m
    --> m : J < 112 ∧ P < 1216
    refine Set.indicator_of_notMem (fun y => n ?_) _
    --> y : x ∈ cuboid (CL (J, P).1 (J, P).2) (CU (J, P).1 (J, P).2)  ⊢ (J, P) = (j, p)
    have a := cdis h hj hp hx y; have b := cdis h m.1 m.2 y hx
    --> a : j ≤ (J, P).1 ∧ p ≤ (J, P).2;  b : J ≤ j ∧ P ≤ p
    exact Prod.ext (b.1.antisymm a.1) (b.2.antisymm a.2)
def VV (x : Space) := Ph x-∑ a ∈ range 4, nZ a*(1/‖x-nuc a‖)
lemma potLow (h : Cell.Facts) (x : Config 6) (d : ∀ i j, i ≠ j → x i ≠ x j) : ∑ i, VV (x i)+(enn-selfE) ≤ coulomb nuclei x+nuclearRepulsion nuclei := by
  have s : selfE=(∑ a ∈ range 6, ∑ b ∈ range 6, lq a*softCoulomb (1/√(lv a+lv b)) ‖nuc (a%3)-nuc (b%3)‖*lq b)/2 := by
    simp only [selfE,tA,softCoulomb_eq_boys,nsq,nuc_ap,sum_range (n:=3)]
  have : ∑ i, Ph (x i) ≤ selfE+∑ i, ∑ j ∈ Iio i, 1/‖x i-x j‖ := le_of_forall_pos_le_add fun ε e => by
    --> ε : ℝ;  e : 0 < ε  ⊢ ∑ i, Ph (x i) ≤ selfE + ∑ i, ∑ j < i, 1 / ‖x i - x j‖ + ε
    have (i : Fin 6) : ∃ n, Ph (x i)-ε/6<ph n (x i) := exists_lt_of_lt_ciSup (sub_lt_self _ (by positivity))
    choose n hn using this
    --> n : Fin 6 → ℕ;  hn : ∀ (i : Fin 6), Ph (x i) - ε / 6 < ph (n i) (x i)
    have o := onsager_clouds x (w:=fun i => wid (n i)) (fun i => by linarith [wid_ge (n i)]) (range 6) lq (fun a => nuc (a%3)) (v:=lv) fun a ha => (h.2.2.2.1 a (mem_range.1 ha)).2
    --> o : ∑ i, (∑ a ∈ range 6, lq a * softCoulomb (1 / √(wid (n i) + lv a)) ‖x i - nuc (a % 3)‖ - 1 / √(2 * Real.pi * wid (n i))) - (∑ a ∈ range 6, ∑ b ∈ range 6, lq a * softCoulomb (1 / √(lv a + lv b)) ‖nuc (a % 3) - nuc (b % 3)‖ * lq b) / 2 ≤ ∑ i, ∑ j < i, softCoulomb (1 / √(wid (n i) + wid (n j))) ‖x i - x j‖
    rw [← s] at o
    --> o : … - selfE ≤ …
    have o : ∑ i, ph (n i) (x i)-selfE ≤ ∑ i, ∑ j ∈ Iio i, 1/‖x i-x j‖ := o.trans (sum_le_sum fun i _ => sum_le_sum fun j hj => softCoulomb_le _ (norm_sub_pos_iff.2 (d i j (mem_Iio.1 hj).ne')))
    have := sum_le_sum (s:=univ) fun i _ => (hn i).le
    --> this : ∑ i, (Ph (x i) - ε / 6) ≤ ∑ i, ph (n i) (x i)
    simp at this; /-> this : ∑ x_1, Ph (x x_1) ≤ ∑ i, ph (n i) (x i) + 6 * (ε / 6) -/ linarith
  simp only [VV,coulomb,att_eq,enn_eq,sum_sub_distrib]; /-> ⊢ ∑ x_1, Ph (x x_1) - ∑ x_1, ∑ a ∈ range 4, nZ a * (1 / ‖x x_1 - nuc a‖) + (enn - selfE) ≤ ∑ x_1, ∑ j < x_1, 1 / ‖x x_1 - x j‖ - ∑ x_1, ∑ a ∈ range 4, nZ a * (1 / ‖x x_1 - nuc a‖) + enn -/ linarith
lemma lowAll (h : Cell.Facts) (l : Lo.Facts) (ψ) (S : ((molecule 6 3 nuclei).confine region).IsState ψ) :
    enn-selfE+2*(3*lE-∑ a ∈ range 6, ∫ x, SF a x^2) ≤ ((molecule 6 3 nuclei).confine region).energy ψ := by
  obtain ⟨s,c,⟨P,Z⟩,N⟩ := S
  --> s : ContDiff ℝ (↑⊤) ψ;  c : HasCompactSupport ψ;  N : ∫ (x : Fin 6 → Space), ψ x ^ 2 = 1
  --> P : (molecule 6 3 nuclei).Allowed ψ;  Z : ∀ (x : Fin 6 → Space), ψ x ≠ 0 → ∀ (i : Fin 6), x i ∈ region
  have T : Test ψ := ⟨s,c⟩
  have W : Weight VV := by have := Ph_slow h; unfold VV; /-> this : Slow Ph  ⊢ Weight fun x => Ph x - ∑ a ∈ range 4, nZ a * (1 / ‖x - nuc a‖) -/ fun_prop
  have w a : Weight (SF a) := ⟨0,by simpa using (FockSpace.tame (SF_r a)).2⟩
  have o (i : Fin 6) : lE ≤ (∫ x, gradSqOf i ψ x)/2+(∫ x, VV (x i)*ψ x^2)+∑ a ∈ range 6, rdm₁ ψ i (SF a) (SF a) := by
    have := (((Slice.one i).lifts_sq T.rapid).const_mul lE).le ((((lifts_gradSq T i (.const 1)).div_const 2).add ((Slice.one i).lifts_mean T.rapid W)).add (Slice.Lifts.sum (range 6) fun a _ => (Slice.one i).lifts_overlaps T.rapid (w a) (w a))) fun x => by
      --> x : Config 6
      --> ⊢ lE * ∫ (y : Space), (fun y => ψ ((Slice.one i).put x y)) y ^ 2 ≤ ((∫ (y : Space), 1 * gradSq (fun y => ψ ((Slice.one i).put x y)) y) / 2 + ∫ (y : Space), VV y * (fun y => ψ ((Slice.one i).put x y)) y ^ 2) + ∑ a ∈ range 6, (∫ (y : Space), SF a y * (fun y => ψ ((Slice.one i).put x y)) y) * ∫ (y : Space), SF a y * (fun y => ψ ((Slice.one i).put x y)) y
      have t := (Slice.one i).test T x
      --> t : Test fun y => ψ ((Slice.one i).put x y)
      have G : Good fun y => ψ ((Slice.one i).put x y) := ⟨h,t,fun y n => by_contra fun z => n (by simpa using Z _ z i)⟩
      simp only [one_mul,SF_int _ t.rapid,← sq,VV]
      --> ⊢ lE * ∫ (y : Space), ψ ((Slice.one i).put x y) ^ 2 ≤ ((∫ (y : Space), …) / 2 + ∫ (y : Space), (Ph y - ∑ a ∈ range 4, nZ a * (1 / ‖y - nuc a‖)) * ψ ((Slice.one i).put x y) ^ 2) + ∑ x_1 ∈ range 6, cum … 112 x_1 ^ 2
      linarith [G.total,chainAll h l fun y => ψ ((Slice.one i).put x y)]
    --> this : lE * ∫ (x : Config 6), ψ x ^ 2 ≤ ((∫ (x : Config 6), 1 * gradSqOf i ψ x) / 2 + ∫ (x : Config 6), VV ((Slice.one i).get x) * ψ x ^ 2) + ∑ a ∈ range 6, (Slice.one i).rdm ψ (SF a) (SF a)
    simpa [N,rdm₁] using this
  have r : ∑ a ∈ range 6, ∑ i, rdm₁ ψ i (SF a) (SF a) ≤ ∑ a ∈ range 6, 2*∫ x, SF a x^2 := sle fun a _ => by
    --> a : ℕ;  x✝ : a < 6  ⊢ ∑ i, rdm₁ ψ i (SF a) (SF a) ≤ 2 * ∫ (x : Space), SF a x ^ 2
    have e s := neg_le_neg (spinRdm₁_le s P T.rapid (SF_r a))
    --> e : ∀ (s : ℕ), -((∫ (y : Space), SF a y ^ 2) * ∫ (x : Config 6), ψ x ^ 2) ≤ -spinRdm₁ 3 ψ s (SF a) (SF a)
    simp only [spinRdm₁,← sum_neg_distrib,N] at e
    --> e : ∀ (s : ℕ), -((∫ (y : Space), SF a y ^ 2) * 1) ≤ ∑ x with spin 3 x = s, -rdm₁ ψ x (SF a) (SF a)
    have := add_spins (e 0) (e 1)
    --> this : -((∫ (y : Space), SF a y ^ 2) * 1) + -((∫ (y : Space), SF a y ^ 2) * 1) ≤ ∑ i, -rdm₁ ψ i (SF a) (SF a)
    rw [sum_neg_distrib] at this; /-> this : -((∫ (y : Space), SF a y ^ 2) * 1) + -((∫ (y : Space), SF a y ^ 2) * 1) ≤ -∑ x, rdm₁ ψ x (SF a) (SF a) -/ linarith
  rw [sum_comm,← mul_sum] at r
  --> r : ∑ y, ∑ x ∈ range 6, rdm₁ ψ y (SF x) (SF x) ≤ 2 * ∑ i ∈ range 6, ∫ (x : Space), SF i x ^ 2
  have o := sum_le_sum (s:=univ) fun i _ => o i
  --> o : ∑ i, lE ≤ ∑ i, (… + …)
  have U : Weight ((molecule 6 3 nuclei).confine region).potential := (regular_molecule 6 3 nuclei).weight
  have I (i : Fin 6) : Integrable fun x : Config 6 => VV (x i)*ψ x^2 := by fun_prop
  have J := integrable_finsetSum univ fun i _ => I i
  --> J : Integrable (fun a => ∑ i, VV (a i) * ψ a ^ 2) volume
  have p : ∫ x, (∑ i, VV (x i)*ψ x^2+(enn-selfE)*ψ x^2) ≤ ∫ x, ((molecule 6 3 nuclei).confine region).potential x*ψ x^2 := by
    refine integral_mono_ae (J.add (by fun_prop)) (by fun_prop) ?_
    --> ⊢ (fun x => …) ≤ᵐ[volume] fun x => …
    filter_upwards [ae_distinct] with x d
    --> x : Fin 6 → Space;  d : ∀ (i j : Fin 6), i ≠ j → x i ≠ x j
    --> ⊢ ∑ i, VV (x i) * ψ x ^ 2 + (enn - selfE) * ψ x ^ 2 ≤ ((molecule 6 3 nuclei).confine region).potential x * ψ x ^ 2
    rw [← sum_mul,← add_mul]; /-> ⊢ (∑ i, VV (x i) + (enn - selfE)) * ψ x ^ 2 ≤ ((molecule 6 3 nuclei).confine region).potential x * ψ x ^ 2 -/ exact mul_le_mul_of_nonneg_right (potLow h x d) (sq_nonneg _)
  rw [integral_add J (by fun_prop),integral_finsetSum _ fun i _ => I i,integral_const_mul,N] at p
  --> p : (∑ i, ∫ (a : Config 6), VV (a i) * ψ a ^ 2) + (enn - selfE) * 1 ≤ …
  rw [energy_eq U T.trial]
  --> ⊢ … ≤ ∑ i, (∫ (x : Config 6), gradSqOf i ψ x) / (2 * ….mass i) + ∫ (x : Fin 6 → Space), ((molecule 6 3 nuclei).confine region).potential x * ψ x ^ 2
  have m i : ((molecule 6 3 nuclei).confine region).mass i=1 := rfl
  simp only [m,mul_one]
  --> ⊢ … ≤ ∑ x, (∫ (x_1 : Config 6), gradSqOf x ψ x_1) / 2 + …
  simp [sum_add_distrib] at o; /-> o : 6 * lE ≤ (∑ x, (∫ (x_1 : Config 6), gradSqOf x ψ x_1) / 2 + ∑ x, ∫ (x_1 : Fin 6 → Space), VV (x_1 x) * ψ x_1 ^ 2) + ∑ x, ∑ a ∈ range 6, rdm₁ ψ x (SF a) (SF a) -/ linarith
end
theorem main : Facts → Claim (-39.2923) ∧ ¬Claim (-26.191) := by
  intro h
  --> h : Facts
  obtain ⟨R,u⟩ := upper h.Up
  --> R : Regular ((molecule 6 3 nuclei).confine region)
  --> u : quantity ≤ enn + 2 * ∑ o ∈ range 3, (uK o / 2 - ∑ a ∈ range 4, nZ a * uat o a) + ∑ o ∈ range 3, (∑ t ∈ range 14, uw t * uJ o t + 15e-3 * uK o)
  refine ⟨R.le_groundEnergy_iff_states.2 fun ψ S => le_trans ?_ (lowAll h.Cell h.Lo ψ S),not_le.2 (u.trans_lt ?_)⟩
  --> ψ : (Fin 6 → Space) → ℝ;  S : ((molecule 6 3 nuclei).confine region).IsState ψ
  --> ⊢ -39.2923 ≤ enn - selfE + 2 * (3 * lE - ∑ a ∈ range 6, ∫ (x : Space), SF a x ^ 2)
  · simp only [SF_sq h.Cell]; /-> ⊢ -39.2923 ≤ enn - selfE + 2 * (3 * lE - ∑ x ∈ range 6, ∑ j ∈ range 112, ∑ p ∈ range 1216, lf j p x ^ 2 / cv j p) -/ exact h.Lo.2.2.2.1
  --> ⊢ enn + 2 * ∑ o ∈ range 3, (uK o / 2 - ∑ a ∈ range 4, nZ a * uat o a) + ∑ o ∈ range 3, (∑ t ∈ range 14, uw t * uJ o t + 15e-3 * uK o) < -26.191
  · have f := h.Up
    --> f : Up.Facts
    unfold Up.Facts at f
    casesm* _ ∧ _
    --> left✝⁶ : ∀ k < 3, ∀ i < sel k 64 116 58, uT k i < uT k (i + 1)
    --> left✝⁵ : ∀ i < 64, ∀ j < 116, ∀ l < 58, 0 < i ∧ i < 63 ∧ 0 < j ∧ j < 115 ∧ 0 < l ∧ l < 57 ∧ ∑ k ∈ range 3, far (uT k (sel k i j l)) (uT k (sel k i j l + 1)) / axs k ^ 2 < 1 ∨ ∀ o < 3, ∀ a < 2, ∀ b < 2, ∀ c < 2, uB o (i + a) (j + b) (l + c) = 0
    --> left✝⁴ : ∀ t < 14, 0 ≤ ual t ∧ 0 ≤ uw t;  left✝³ : 11 < ur uN
    --> left✝² : ∀ i < uN, 1 / ur i ≤ ∑ t ∈ range 14, uw t * Real.exp (-ual t * ur (i + 1) ^ 2) + 75e-5 / ur (i + 1) ^ 2
    --> left✝¹ : ∀ i < 3, 0 < uW i i
    --> left✝ : enn + 2 * ∑ o ∈ range 3, (uK o / 2 - ∑ a ∈ range 4, nZ a * uat o a) + ∑ o ∈ range 3, (∑ t ∈ range 14, uw t * uJ o t + 15e-3 * uK o) < -26.191
    --> right✝ : True
    assumption
end
```
